# C₄H₇BO in a plasma: bounds proved in Lean

## Problem

I want rigorous lower and upper bounds on the ground-state energy of the molecule C₄H₇BO (SMILES B=C(O)C(=C)C) in a plasma, in hartree. Between every two charges, 1/r becomes exp(−μr)/r, as in Debye's theory, with μ = 0.25 per bohr. Otherwise the Hamiltonian is the nonrelativistic Coulomb one, with fixed point nuclei, and the energy includes their repulsion. The Lean file below gives their positions in bohr.

## Result

The exact value is between -542.4697 and -216.8108. The bounds differ by 60% of the size of the lower one.

## The claim in Lean 4

```lean
import Mathlib

open MeasureTheory

abbrev Space := EuclideanSpace ℝ (Fin 3)

/-- `N` quantum particles: their masses, their potential energy, and a condition on their wave function. -/
structure Particles (N : ℕ) where
  mass : Fin N → ℝ
  potential : (Fin N → Space) → ℝ
  Allowed : ((Fin N → Space) → ℝ) → Prop

def Particles.IsState {N : ℕ} (S : Particles N) (ψ : (Fin N → Space) → ℝ) : Prop :=
  ContDiff ℝ (⊤ : ℕ∞) ψ ∧ HasCompactSupport ψ ∧ S.Allowed ψ ∧ ∫ x, ψ x ^ 2 = 1

noncomputable def kinetic {N : ℕ} (mass : Fin N → ℝ) (ψ : (Fin N → Space) → ℝ)
    (x : Fin N → Space) : ℝ :=
  ∑ i, ∑ k, fderiv ℝ ψ x (Pi.single i (EuclideanSpace.single k 1)) ^ 2 / (2 * mass i)

noncomputable def Particles.energy {N : ℕ} (S : Particles N) (ψ : (Fin N → Space) → ℝ) : ℝ :=
  ∫ x, (kinetic S.mass ψ x + S.potential x * ψ x ^ 2)

noncomputable def Particles.groundEnergy {N : ℕ} (S : Particles N) : ℝ :=
  sInf (S.energy '' {ψ | S.IsState ψ})

/-- The Pauli principle for electrons, of which the first `up` have spin up and the rest spin down. -/
def Pauli {N : ℕ} (up : ℕ) (ψ : (Fin N → Space) → ℝ) : Prop :=
  ∀ i j : Fin N, i ≠ j → (i.val < up ↔ j.val < up) → ∀ x, ψ (x ∘ Equiv.swap i j) = -ψ x

/-- The Coulomb energy of electrons at `x`, among nuclei given as (charge, position). -/
noncomputable def coulomb {N : ℕ} (nuclei : List (ℝ × Space)) (x : Fin N → Space) : ℝ :=
  ∑ i, ((∑ j ∈ Finset.Iio i, 1 / ‖x i - x j‖) - (nuclei.map fun n => n.1 / ‖x i - n.2‖).sum)

/-- The Coulomb repulsion of the nuclei, with each pair counted once. -/
noncomputable def nuclearRepulsion : List (ℝ × Space) → ℝ
  | [] => 0
  | n :: rest => (rest.map fun m => n.1 * m.1 / ‖n.2 - m.2‖).sum + nuclearRepulsion rest

/-- `N` electrons, `up` of them with spin up, among fixed nuclei. -/
noncomputable def molecule (N up : ℕ) (nuclei : List (ℝ × Space)) : Particles N where
  mass _ := 1
  potential x := coulomb nuclei x + nuclearRepulsion nuclei
  Allowed := Pauli up

/-- The same particles, with a further condition on their wave function. -/
def Particles.restrict {N : ℕ} (S : Particles N) (P : ((Fin N → Space) → ℝ) → Prop) : Particles N :=
  { S with Allowed := fun ψ => S.Allowed ψ ∧ P ψ }

/-- The same particles, with `V` added to their potential energy. -/
def Particles.perturb {N : ℕ} (S : Particles N) (V : (Fin N → Space) → ℝ) : Particles N :=
  { S with potential := fun x => S.potential x + V x }

/-- The energy levels, by the min-max principle. They are counted from 0, with multiplicity. -/
noncomputable def Particles.level {N : ℕ} (S : Particles N) (k : ℕ) : ℝ :=
  sInf {E | ∃ ψ : Fin (k + 1) → (Fin N → Space) → ℝ, ∀ c : Fin (k + 1) → ℝ, ∑ a, c a ^ 2 = 1 →
    S.IsState (∑ a, c a • ψ a) ∧ S.energy (∑ a, c a • ψ a) ≤ E}

noncomputable def mean {N : ℕ} (f ψ : (Fin N → Space) → ℝ) : ℝ :=
  ∫ x, f x * ψ x ^ 2

/-- The value of `A` in the ground state, or its least value if there are several: the lower limit of
`A ψ` as the energy of `ψ` tends to the lowest. -/
noncomputable def Particles.groundValue {N : ℕ} (S : Particles N) (A : ((Fin N → Space) → ℝ) → ℝ) : ℝ :=
  sSup {a | ∃ ε > 0, ∀ ψ, S.IsState ψ → S.energy ψ ≤ S.groundEnergy + ε → a ≤ A ψ}

/-- The repulsion of the nuclei, if two unit charges a distance `r` apart have the energy `v r`. -/
noncomputable def screenedRepulsion (v : ℝ → ℝ) : List (ℝ × Space) → ℝ
  | [] => 0
  | n :: rest => (rest.map fun m => n.1 * m.1 * v ‖n.2 - m.2‖).sum + screenedRepulsion v rest

/-- `molecule`, with `v r` in place of every `1 / r`. -/
noncomputable def screened (v : ℝ → ℝ) (N up : ℕ) (nuclei : List (ℝ × Space)) : Particles N where
  mass _ := 1
  potential x := screenedRepulsion v nuclei +
    ∑ i, ((∑ j ∈ Finset.Iio i, v ‖x i - x j‖) - (nuclei.map fun n => n.1 * v ‖x i - n.2‖).sum)
  Allowed := Pauli up

noncomputable def nuclei : List (ℝ × Space) :=
  [(5, !₂[0.004, -3.107, 1.935]), (6, !₂[0, -0.494, 1.455]), (8, !₂[-0.004, 1.461, 3.228]),
   (6, !₂[0.001, 0.404, -1.175]), (6, !₂[0.004, 2.857, -1.725]), (6, !₂[-0.003, -1.609, -3.177]),
   (1, !₂[0.008, -5.244, 2.286]), (1, !₂[0.001, 0.749, 4.897]), (1, !₂[0.004, 4.265, -0.261]),
   (1, !₂[0.005, 3.514, -3.651]), (1, !₂[1.646, -2.826, -2.978]), (1, !₂[-1.682, -2.789, -3.007]),
   (1, !₂[0.022, -0.763, -5.048])]

noncomputable def quantity : ℝ :=
  (screened (fun r => Real.exp (-0.25 * r) / r) 44 22 nuclei).groundEnergy

def Claim (bound : ℝ) : Prop :=
  bound ≤ quantity
```

## Numerical facts

These assertions were checked in ball arithmetic. The proof assumes them, as the proposition `Facts` about exact real numbers, with their definitions in the namespace `Numerics`. A body of `...` stands for an array in the certificate.

```python
bits = 128
@table(13)
def ZZ(A: Nat) -> Real:
    return 5 if A == 0 else 6 if A == 1 else 8 if A == 2 else 6 if A == 3 else 6 if A == 4 else 6 if A == 5 else 1 if A == 6 else 1 if A == 7 else 1 if A == 8 else 1 if A == 9 else 1 if A == 10 else 1 if A == 11 else 1
@table(13)
def nx(A: Nat) -> Real:
    return 0.004 if A == 0 else 0 if A == 1 else -0.004 if A == 2 else 0.001 if A == 3 else 0.004 if A == 4 else -0.003 if A == 5 else 0.008 if A == 6 else 0.001 if A == 7 else 0.004 if A == 8 else 0.005 if A == 9 else 1.646 if A == 10 else -1.682 if A == 11 else 0.022
@table(13)
def ny(A: Nat) -> Real:
    return -3.107 if A == 0 else -0.494 if A == 1 else 1.461 if A == 2 else 0.404 if A == 3 else 2.857 if A == 4 else -1.609 if A == 5 else -5.244 if A == 6 else 0.749 if A == 7 else 4.265 if A == 8 else 3.514 if A == 9 else -2.826 if A == 10 else -2.789 if A == 11 else  -0.763
@table(13)
def nz(A: Nat) -> Real:
    return 1.935 if A == 0 else 1.455 if A == 1 else 3.228 if A == 2 else -1.175 if A == 3 else -1.725 if A == 4 else -3.177 if A == 5 else 2.286 if A == 6 else 4.897 if A == 7 else -0.261 if A == 8 else -3.651 if A == 9 else -2.978 if A == 10 else -3.007 if A == 11 else  -5.048
def nb() -> Nat: ...
def gn(f: Nat) -> Nat: ...
def sd(k: Nat, A: Nat, m: Nat) -> Real: ...
def sb(k: Nat, A: Nat, m: Nat) -> Real: ...
def pc(A: Nat, k: Nat) -> Real: ...
def pb(A: Nat, k: Nat) -> Real: ...
def rad(A: Nat) -> Real: ...
def qq(A: Nat) -> Real: ...
def ee() -> Real: ...
def gc(f: Nat, k: Nat) -> Real: ...
def ga(f: Nat, k: Nat) -> Real: ...
def al(p: Nat) -> Real: ...
def ce(p: Nat, k: Nat) -> Real: ...
def c0(i: Nat, p: Nat) -> Real: ...
def vv(r: Real) -> Real:
    return exp(-0.25*r)/r
def ov(a: Real, b: Real, r: Real) -> Real:
    return sqrt(pi/(a+b))**3*exp(-(a*b/(a+b))*r)
def Gs(f: Nat, r: Real) -> Real:
    return sum(gc(f,k)*exp(-ga(f,k)*r**2) for k in range(gn(f)))
def nk(f: Nat, k: Nat) -> Real:
    return ov(2*ga(f,k),2*ga(f,k),0)
@table(13,13)
def dd(A: Nat, B: Nat) -> Real:
    return (nx(A)-nx(B))**2+(ny(A)-ny(B))**2+(nz(A)-nz(B))**2
def rep() -> Real:
    return sum((ZZ(A)*ZZ(B)*vv(sqrt(dd(A,B))) if A<B else 0) for A in range(13) for B in range(13))
def UU(A: Nat, r: Real) -> Real:
    return sum(gc(0,k)/nk(0,k)*sum(sd(k,A,m)*ov(2*ga(0,k),sb(k,A,m),r**2) for m in range(4)) for k in range(gn(0)))
def JJ(k: Nat) -> Real:
    return sum(sd(k,A,m)*sd(k,B,n)*ov(sb(k,A,m),sb(k,B,n),dd(A,B)) for A in range(13) for m in range(4) for B in range(13) for n in range(4))
def node(a: Real, b: Real, i: Nat) -> Real:
    return a+(b-a)*(real(i)/60000)**2
def hg(A: Nat, k: Nat, r: Real) -> Real:
    return max(1-pb(A,k)*r**2,0)
def Plo(A: Nat, l: Real, u: Real) -> Real:
    return sum(min(pc(A,k)*hg(A,k,u)**2,pc(A,k)*hg(A,k,l)**2) for k in range(40))
def Phi(A: Nat, l: Real, u: Real) -> Real:
    return sum(max(pc(A,k)*hg(A,k,u)**2,pc(A,k)*hg(A,k,l)**2) for k in range(40))
def Qhi(A: Nat, l: Real, u: Real) -> Real:
    return sum(max(2*pc(A,k)*pb(A,k)*hg(A,k,u),2*pc(A,k)*pb(A,k)*hg(A,k,l)) for k in range(40))
def mx(a: Real, l: Real, u: Real) -> Real:
    return max(a*l,a*u)
def mm(A: Nat, B: Nat) -> Real:
    return (sqrt(dd(A,B))+rad(B)-rad(A))/2
def tl(A: Nat, r: Real) -> Real:
    return sum((0 if B==A else qq(B)*vv(max(sqrt(dd(A,B))-r,mm(A,B)))) for B in range(13))
assert all(0<ga(f,k) and 0<=gc(f,k) for f in range(3) for k in range(gn(f)))
assert all(0<sb(k,A,m) and 0<=sd(k,A,m) for k in range(gn(0)) for A in range(13) for m in range(4))
assert all(0<pb(A,k) and 1<=pb(A,k)*rad(A)**2 for A in range(13) for k in range(40))
assert all(0<rad(A) and 0<=qq(A) and qq(A)<=ZZ(A) and (ZZ(A)-qq(A))*vv(40)<=0.0001 for A in range(13))
assert all(B==A or rad(A)+rad(B)<=sqrt(dd(A,B)) for A in range(13) for B in range(13))
assert all(Gs(f,40)<=0.0001 and all(Gs(f,node(0,40,i))<=vv(node(0,40,i+1))+0.0001 for i in range(60000)) for f in range(2))
assert vv(40)<=0.0001 and 50000<=Gs(2,0.0001) and all(vv(node(0.0001,40,i))<=Gs(2,node(0.0001,40,i+1))+0.0001 for i in range(60000))
assert all((ZZ(A)-qq(A))*vv(node(rad(A),40,i))<=UU(A,node(rad(A),40,i+1))+0.0001 for A in range(13) for i in range(60000))
def cell(A: Nat, l: Real, u: Real) -> Real:
    return ZZ(A)*exp(-0.25*l)-Plo(A,l,u)+mx(max(abs(Plo(A,l,u)),abs(Phi(A,l,u)))**2/2+mx(Qhi(A,l,u),l,u)-UU(A,u)+tl(A,u)-ee(),l,u)
assert all(cell(A,node(0,rad(A),i),node(0,rad(A),i+1))<=0 for A in range(13) for i in range(60000))
assert all(qq(A)*vv(rad(A))+0.0001+sum((0 if B==A else qq(B)*vv(mm(A,B))) for B in range(13))<=ee() for A in range(13))
def low() -> Real:
    return rep()-44*(ee()+0.0013)-0.0968-sum(gc(0,k)/nk(0,k)*JJ(k) for k in range(gn(0)))/2-22*Gs(0,0)
def bd(p: Nat, q: Nat) -> Real:
    return sum((ce(p,k)-ce(q,k))**2 for k in range(3))
@table(nb(),nb())
def SS(p: Nat, q: Nat) -> Real:
    return ov(al(p),al(q),bd(p,q))
@table(22,22)
def GG(i: Nat, j: Nat) -> Real:
    return sum(c0(i,p)*c0(j,q)*SS(p,q) for p in range(nb()) for q in range(nb()))
@table(22,22)
def RR(i: Nat, p: Nat) -> Real:
    return (1 if p==i else 0)-sum(sum(RR(j,t)*GG(i,t) for t in range(22))/sum(RR(j,s)*sum(RR(j,t)*GG(s,t) for t in range(22)) for s in range(22))*RR(j,p) for j in range(i))
@table(22,nb())
def CC(i: Nat, p: Nat) -> Real:
    return sum(RR(i,j)*c0(j,p) for j in range(22))
@table(22)
def NN(i: Nat) -> Real:
    return sum(CC(i,p)*CC(i,q)*SS(p,q) for p in range(nb()) for q in range(nb()))
def CN(i: Nat, p: Nat) -> Real:
    return CC(i,p)/sqrt(NN(i))
@table(nb(),nb())
def DD(p: Nat, q: Nat) -> Real:
    return sum(CN(i,p)*CN(i,q) for i in range(22))
@table(nb(),nb())
def KK(p: Nat, q: Nat) -> Real:
    return exp(-(al(p)*al(q)/(al(p)+al(q)))*bd(p,q))
@table(nb(),nb(),3)
def PP(p: Nat, q: Nat, k: Nat) -> Real:
    return (al(p)*ce(p,k)+al(q)*ce(q,k))/(al(p)+al(q))
def TT(p: Nat, q: Nat, k: Nat) -> Real:
    return SS(p,q)*(2*al(p)*al(q)/(al(p)+al(q))+4*al(p)*al(q)*(PP(p,q,k)-ce(p,k))*(PP(p,q,k)-ce(q,k)))
@table(gn(2),nb(),nb())
def am(k: Nat, p: Nat, q: Nat) -> Real:
    return KK(p,q)*sqrt(pi/(al(p)+al(q)+2*ga(2,k)))**3
@table(gn(2),nb(),nb())
def be(k: Nat, p: Nat, q: Nat) -> Real:
    return (al(p)+al(q))*(2*ga(2,k))/(al(p)+al(q)+2*ga(2,k))
@table(nb(),nb())
def wt(p: Nat, q: Nat) -> Real:
    return 0.5 if q==p else 1
def ER(k: Nat, p: Nat, q: Nat, s: Nat, t: Nat) -> Real:
    return (am(k,p,q)*am(k,s,t))*ov(be(k,p,q),be(k,s,t),sum((PP(p,q,j)-PP(s,t,j))**2 for j in range(3)))
def E2(k: Nat) -> Real:
    return sum(wt(p,q)*sum(wt(s,t)*(4*(4*DD(p,q)*DD(s,t)-DD(p,t)*DD(q,s)-DD(p,s)*DD(q,t))*ER(k,p,q,s,t)) for s in range(nb()) for t in range(s+1)) for p in range(nb()) for q in range(p+1))
def E1(A: Nat, k: Nat) -> Real:
    return 2*sum(DD(p,q)*(KK(p,q)*ov(al(p)+al(q),ga(1,k),(PP(p,q,0)-nx(A))**2+(PP(p,q,1)-ny(A))**2+(PP(p,q,2)-nz(A))**2)) for p in range(nb()) for q in range(nb()))
def E0(k: Nat) -> Real:
    return 2*sum(DD(p,q)*TT(p,q,k) for p in range(nb()) for q in range(nb()))
def upp() -> Real:
    return 0.5022*sum(E0(k) for k in range(3))+(rep()+0.2904)+sum(gc(2,k)*(E2(k)/nk(2,k)) for k in range(gn(2)))/2-sum(ZZ(A)*gc(1,k)*E1(A,k) for A in range(13) for k in range(gn(1)))
assert all(0<al(p) for p in range(nb())) and all(0<NN(i) for i in range(22))
assert -542.4697<=show(low())
assert show(upp())< -216.8108
```

The certificate's arrays, by value or by size: sd: 11 × 13 × 4; sb: 11 × 13 × 4; pc: 13 × 40; pb: 13 × 40; rad: 13; qq: 13; ee = 3.5853841080165716; gc: 3 × 40; ga: 3 × 40; gn = [11, 29, 16]; al: 103; ce: 103 × 3; c0: 22 × 103; nb = 103.

The calls to `show` printed:

```text
[-542.4696153492884929065979 +/- 4.06e-23]
[-216.8108014626288709875203 +/- 1.76e-23]
```

## Proof

Comments that start with `-->` or `/->` are Lean's own output: what is new in the first goal and its hypotheses before the next tactic, apart from very long entries. In them, … is a subterm that hasn't changed since that goal or hypothesis was last shown.

```lean
open MeasureTheory Finset Numerics Filter Topology
noncomputable section
abbrev Cf := Fin 44 → Space
instance : (volume : Measure Cf).IsAddHaarMeasure := Measure.pi.isAddHaarMeasure _
def ek (k : Fin 3) : Space := EuclideanSpace.single k 1
def Dv (ψ : Cf → ℝ) (i : Fin 44) (k : Fin 3) (x : Cf) := fderiv ℝ ψ x (Pi.single i (ek k))
structure Test (ψ : Cf → ℝ) : Prop where
  s : ContDiff ℝ (⊤ : ℕ∞) ψ
  c : HasCompactSupport ψ
def HI {α} [MeasureSpace α] (f : α → ℝ) (a : ℝ) := Integrable f ∧ ∫ x, f x = a
section
variable {α : Type} [MeasureSpace α] {f g : α → ℝ} {a b : ℝ}
lemma hi (h : Integrable f) : HI f (∫ x, f x) := ⟨h,rfl⟩
lemma HI.add (h : HI f a) (k : HI g b) : HI (fun x => f x+g x) (a+b) := ⟨h.1.add k.1, by rw [integral_add h.1 k.1,h.2,k.2]⟩
lemma HI.sub (h : HI f a) (k : HI g b) : HI (fun x => f x-g x) (a-b) := ⟨h.1.sub k.1, by rw [integral_sub h.1 k.1,h.2,k.2]⟩
lemma HI.mul (h : HI f a) (c : ℝ) : HI (fun x => c*f x) (c*a) := ⟨h.1.const_mul c, by rw [integral_const_mul,h.2]⟩
lemma HI.sum {ι} (s : Finset ι) {f : ι → α → ℝ} {a : ι → ℝ} (h : ∀ i ∈ s, HI (f i) (a i)) : HI (fun x => ∑ i ∈ s, f i x) (∑ i ∈ s, a i) := …  -- left out, as it's much like another proof
lemma HI.cg (h : HI f a) (k : ∀ x, f x=g x) (e : a=b) : HI g b := by rwa [← funext k,← e]
lemma HI.ae (h : HI f a) (k : HI g b) (l : ∀ᵐ x, f x ≤ g x) : a ≤ b := by rw [← h.2,← k.2]; exact integral_mono_ae h.1 k.1 l
lemma HI.le (h : HI f a) (k : HI g b) (l : ∀ x, f x ≤ g x) : a ≤ b := h.ae k (.of_forall l)
lemma fatou {F : ℕ → α → ℝ} (I : ∀ n, Integrable (F n)) (p : ∀ n x, 0 ≤ F n x) (B : ∀ n, ∫ x, F n x ≤ b)
    (t : ∀ᵐ x, Tendsto (F · x) atTop (𝓝 (f x))) : Integrable f ∧ ∫ x, f x ≤ b := by
  have m := aestronglyMeasurable_of_tendsto_ae _ (fun n => (I n).1) t
  --> m : AEStronglyMeasurable f volume
  have q : 0 ≤ᵐ[volume] f := t.mono fun x h => ge_of_tendsto' h (p · x)
  have l : ∫⁻ x, ENNReal.ofReal (f x) ≤ ENNReal.ofReal b := by
    rw [← lintegral_congr_ae (t.mono fun x h => (ENNReal.tendsto_ofReal h).liminf_eq)]
    --> ⊢ ∫⁻ (a : α), liminf (fun a_1 => ENNReal.ofReal (F a_1 a)) atTop ≤ ENNReal.ofReal b
    refine (lintegral_liminf_le' fun n => (I n).aemeasurable.ennreal_ofReal).trans (liminf_le_of_frequently_le' (.of_forall fun n => ?_))
    --> n : ℕ  ⊢ ∫⁻ (a : α), ENNReal.ofReal (F n a) ≤ ENNReal.ofReal b
    rw [← ofReal_integral_eq_lintegral_ofReal (I n) (.of_forall (p n))]
    --> ⊢ ENNReal.ofReal (∫ (x : α), F n x) ≤ ENNReal.ofReal b
    exact ENNReal.ofReal_le_ofReal (B n)
  refine ⟨⟨m,(hasFiniteIntegral_iff_ofReal q).2 (l.trans_lt (by simp))⟩,?_⟩
  --> ⊢ ∫ (x : α), f x ≤ b
  rw [integral_eq_lintegral_of_nonneg_ae q m]
  --> ⊢ (∫⁻ (a : α), ENNReal.ofReal (f a)).toReal ≤ b
  exact ENNReal.toReal_le_of_le_ofReal ((integral_nonneg (p 0)).trans (B 0)) l
end
lemma nsq (x : Space) : ‖x‖^2=∑ k, x k^2 := by simp [EuclideanSpace.norm_sq_eq]
def Ki (ψ : Cf → ℝ) (i : Fin 44) (x : Cf) := ∑ k, Dv ψ i k x^2
namespace Test
variable {ψ : Cf → ℝ} (h : Test ψ)
include h
lemma dc (i k) : Continuous (Dv ψ i k) := (h.s.continuous_fderiv (by simp)).clm_apply continuous_const
lemma int {f : Cf → ℝ} (c : Continuous f) (z : ∀ x, ψ x=0 → f x=0) : Integrable f :=
  c.integrable_of_hasCompactSupport (h.c.mono fun x a b => a (z x b))
lemma iv {f : Cf → ℝ} (c : Continuous f) : Integrable fun x => f x*ψ x^2 := h.int (c.mul (h.s.continuous.pow 2)) (by simp +contextual)
lemma i2 : Integrable fun x => ψ x^2 := by simpa using h.iv (f:=fun _ => 1) continuous_const
lemma idv (i k) : Integrable fun x => Dv ψ i k x^2 :=
  by
  have c : HasCompactSupport (Dv ψ i k) := h.c.fderiv_apply ℝ _
  exact ((h.dc i k).memLp_of_hasCompactSupport (p:=2) c).integrable_sq
lemma ik (i) : Integrable (Ki ψ i) := integrable_finset_sum _ fun k _ => h.idv i k
lemma vf (i k) {X Y : Cf → ℝ} (cx : Continuous X) (cy : Continuous Y) (d : ∀ x, HasLineDerivAt ℝ X (Y x) x (Pi.single i (ek k))) :
    ∫ x, (Y x-X x^2)*ψ x^2 ≤ ∫ x, Dv ψ i k x^2 := by
  have c := h.s.continuous
  --> c : Continuous ψ
  have c' := h.dc i k
  --> c' : Continuous (Dv ψ i k)
  have I : Integrable fun x => X x*(2*ψ x*Dv ψ i k x) := h.int (by fun_prop) (by simp +contextual)
  have e := integral_bilinear_hasLineDerivAt_right_eq_neg_left_of_integrable (μ:=volume) (B:=ContinuousLinearMap.mul ℝ ℝ) (f:=X) (f':=Y) (g:=fun x => ψ x^2) (g':=fun x => 2*ψ x*Dv ψ i k x) (h.iv cy) I (h.iv cx) (fun x _ => d x) (fun x _ => by
    --> x : Cf;  x✝ : x ∈ tsupport X
    --> ⊢ HasLineDerivAt ℝ (fun x => ψ x ^ 2) (2 * ψ x * Dv ψ i k x) x (Pi.single i (ek k))
    simpa [Dv] using ((h.s.differentiable (by simp) x).hasFDerivAt.pow 2).hasLineDerivAt (Pi.single i (ek k)))
  --> e : ∫ (x : Cf), ((ContinuousLinearMap.mul ℝ ℝ) (X x)) (2 * ψ x * Dv ψ i k x) = -∫ (x : Cf), ((ContinuousLinearMap.mul ℝ ℝ) (Y x)) (ψ x ^ 2)
  simp only [ContinuousLinearMap.mul_apply'] at e
  --> e : ∫ (x : Cf), X x * (2 * ψ x * Dv ψ i k x) = -∫ (x : Cf), Y x * ψ x ^ 2
  have := (hi (h.iv (f:=fun x => Y x-X x^2) (by fun_prop))).le (((hi (h.idv i k)).add (hi I)).add (hi (h.iv cy))) fun x => by nlinarith [sq_nonneg (Dv ψ i k x+X x*ψ x)]
  --> this : ∫ (x : Cf), (Y x - X x ^ 2) * ψ x ^ 2 ≤ ((∫ (x : Cf), Dv ψ i k x ^ 2) + ∫ (x : Cf), X x * (2 * ψ x * Dv ψ i k x)) + ∫ (x : Cf), Y x * ψ x ^ 2
  linarith
end Test
structure Prof (P Q : ℝ → ℝ) : Prop where
  d : ∀ s, HasDerivAt P (-Q s) s
  c : Continuous Q
lemma Prof.p {P Q} (h : Prof P Q) : Continuous P := continuous_iff_continuousAt.2 fun s => (h.d s).continuousAt
def rg (e : ℝ) (y : Space) := √(‖y‖^2+e)
def XX (P : ℝ → ℝ) (e : ℝ) (k : Fin 3) (y : Space) := P (‖y‖^2)*(y k/rg e y)
def YY (P Q : ℝ → ℝ) (e : ℝ) (k : Fin 3) (y : Space) := P (‖y‖^2)*(1-(y k/rg e y)^2)/rg e y-2*Q (‖y‖^2)*y k*(y k/rg e y)
lemma rgp {e} (h : 0<e) (y) : 0<rg e y := by unfold rg; positivity
@[fun_prop] lemma rgc (e) : Continuous (rg e) := by unfold rg; fun_prop
lemma XY {P Q e} (h : Prof P Q) (p : 0<e) (k) : Continuous (XX P e k) ∧ Continuous (YY P Q e k) ∧ ∀ y, HasDerivAt (fun t : ℝ => XX P e k (y+t•ek k)) (YY P Q e k y) 0 := by
  have c := h.c
  --> c : Continuous Q
  have c' := h.p
  --> c' : Continuous P
  have n := fun y => (rgp p y).ne'
  --> n : ∀ (y : Space), rg e y ≠ 0
  refine ⟨by unfold XX; fun_prop (disch:=exact n),by unfold YY; fun_prop (disch:=exact n),fun y => ?_⟩
  --> y : Space
  have a : HasDerivAt (fun t : ℝ => ‖y+t•ek k‖^2) (2*y k) 0 := by
    simpa [ek,EuclideanSpace.inner_single_right] using (((hasDerivAt_id (0:ℝ)).smul_const (ek k)).const_add y).norm_sq
  have b : HasDerivAt (fun t : ℝ => (y+t•ek k) k) 1 0 := by simpa [ek] using (hasDerivAt_id' (0:ℝ)).const_add (y k)
  refine (((h.d _).comp 0 a).fun_mul (b.fun_div ((a.add_const e).sqrt (by positivity)) (n _))).congr_deriv ?_
  --> ⊢ -Q (‖y + 0 • ek k‖ ^ 2) * (2 * y.ofLp k) * ((y + 0 • ek k).ofLp k / √(‖y + 0 • ek k‖ ^ 2 + e)) + (P ∘ fun t => ‖y + t • ek k‖ ^ 2) 0 * ((1 * √(‖y + 0 • ek k‖ ^ 2 + e) - (y + 0 • ek k).ofLp k * (2 * y.ofLp k / (2 * √(‖y + 0 • ek k‖ ^ 2 + e)))) / √(‖y + 0 • ek k‖ ^ 2 + e) ^ 2) = YY P Q e k y
  have := n y
  --> this : rg e y ≠ 0
  simp only [zero_smul,add_zero,Function.comp,YY,rg] at this ⊢
  --> this : √(‖y‖ ^ 2 + e) ≠ 0
  --> ⊢ -Q (‖y‖ ^ 2) * (2 * y.ofLp k) * (y.ofLp k / √(‖y‖ ^ 2 + e)) + P (‖y‖ ^ 2) * ((1 * √(‖y‖ ^ 2 + e) - y.ofLp k * (2 * y.ofLp k / (2 * √(‖y‖ ^ 2 + e)))) / √(‖y‖ ^ 2 + e) ^ 2) = P (‖y‖ ^ 2) * (1 - (y.ofLp k / √(‖y‖ ^ 2 + e)) ^ 2) / √(‖y‖ ^ 2 + e) - 2 * Q (‖y‖ ^ 2) * y.ofLp k * (y.ofLp k / √(‖y‖ ^ 2 + e))
  field_simp
  --> ⊢ -(Q (‖y‖ ^ 2) * 2 * y.ofLp k ^ 2 * √(‖y‖ ^ 2 + e) ^ 2) + P (‖y‖ ^ 2) * (√(‖y‖ ^ 2 + e) ^ 2 - y.ofLp k ^ 2) = P (‖y‖ ^ 2) * (√(‖y‖ ^ 2 + e) ^ 2 - y.ofLp k ^ 2) - Q (‖y‖ ^ 2) * 2 * y.ofLp k ^ 2 * √(‖y‖ ^ 2 + e) ^ 2
  ring
def ep (n : ℕ) : ℝ := 1/(n+1)
lemma epp (n) : 0<ep n := by unfold ep; positivity
lemma ept : Tendsto ep atTop (𝓝 0) := tendsto_one_div_add_atTop_nhds_zero_nat
lemma rg0 (y) : rg 0 y=‖y‖ := by simp [rg]
lemma rgt (y) : Tendsto (fun n => rg (ep n) y) atTop (𝓝 (rg 0 y)) := (ept.const_add _).sqrt
lemma rgl (n y) : ‖y‖ ≤ rg (ep n) y := Real.le_sqrt_of_sq_le (by linarith [epp n])
structure Rel' (i : Fin 44) (y : Cf → Space) : Prop where
  c : Continuous y
  t : ∀ x (t : ℝ) v, y (x+t•(Pi.single i v : Cf))=y x+t•v
  z : ∀ᵐ x, y x ≠ 0
lemma rel1 (i c) : Rel' i fun x => x i-c := ⟨by fun_prop,by intros; simp; abel,by
  --> ⊢ ∀ᵐ (x : Cf), x i - c ≠ 0
  simp only [sub_ne_zero]; /-> ⊢ ∀ᵐ (x : Cf), x i ≠ c -/ exact Measure.ae_eval_ne (fun _ : Fin 44 => (volume : Measure Space)) i c⟩
lemma rel2 {i j} (h : j≠i) : Rel' i fun x => x i-x j := ⟨by fun_prop,by intros; simp [h]; abel,by
  --> ⊢ ∀ᵐ (x : Cf), x i - x j ≠ 0
  let L : Cf →ₗ[ℝ] Space := (LinearMap.proj i : Cf →ₗ[ℝ] Space)-LinearMap.proj j
  have := Measure.addHaar_submodule volume L.ker (fun e => by
    --> e : L.ker = ⊤  ⊢ False
    have : (Pi.single i (ek 0) : Cf) ∈ L.ker := by rw [e]; /-> ⊢ Pi.single i (ek 0) ∈ ⊤ -/ trivial
    simp [L,h,ek] at this)
  --> this : volume ↑L.ker = 0
  exact measure_eq_zero_iff_ae_notMem.1 this⟩
lemma reg {ψ} (h : Test ψ) {i} (s : Finset ℕ) {P Q : ℕ → ℝ → ℝ} {y : ℕ → Cf → Space} (p : ∀ A, Prof (P A) (Q A)) (r : ∀ A, Rel' i (y A)) (n k) :
    ∃ a, HI (fun x => ((∑ A ∈ s, YY (P A) (Q A) (ep n) k (y A x))-(∑ A ∈ s, XX (P A) (ep n) k (y A x))^2)*ψ x^2) a ∧ a ≤ ∫ x, Dv ψ i k x^2 := by
  have H := fun A => XY (p A) (epp n) k
  --> H : ∀ (A : ℕ), Continuous (XX (P A) (ep n) k) ∧ Continuous (YY (P A) (Q A) (ep n) k) ∧ ∀ (y : Space), HasDerivAt (fun t => XX (P A) (ep n) k (y + t • ek k)) (YY (P A) (Q A) (ep n) k y) 0
  have a := continuous_finset_sum s fun A _ => (H A).1.comp (r A).c
  --> a : Continuous fun a => ∑ i ∈ s, (XX (P i) (ep n) k ∘ y i) a
  have b := continuous_finset_sum s fun A _ => (H A).2.1.comp (r A).c
  --> b : Continuous fun a => ∑ i ∈ s, (YY (P i) (Q i) (ep n) k ∘ y i) a
  refine ⟨_,hi (h.iv (b.sub (a.pow 2))),h.vf i k a b fun x => ?_⟩
  --> x : Cf
  --> ⊢ HasLineDerivAt ℝ (fun x => ∑ A ∈ s, XX (P A) (ep n) k (y A x)) (∑ A ∈ s, YY (P A) (Q A) (ep n) k (y A x)) x (Pi.single i (ek k))
  refine HasDerivAt.fun_sum fun A _ => ?_
  --> A : ℕ;  x✝ : A ∈ s
  --> ⊢ HasDerivAt (fun t => XX (P A) (ep n) k (y A (x + t • Pi.single i (ek k)))) (YY (P A) (Q A) (ep n) k (y A x)) 0
  simpa only [Function.comp,(r A).t] using (H A).2.2 (y A x)
lemma coul {ψ} (h : Test ψ) {i y} (r : Rel' i y) : Integrable fun x => ‖y x‖⁻¹*ψ x^2 := by
  have I (n) : Integrable fun x => (rg (ep n) (y x))⁻¹*ψ x^2 := h.iv (((rgc _).comp r.c).inv₀ fun x => (rgp (epp n) _).ne')
  refine (fatou (b:=(∑ k, ∫ x, Dv ψ i k x^2)+∫ x, ψ x^2) I (fun n x => by unfold rg; positivity) (fun n => ?_) (r.z.mono fun x z => ?_)).1
  --> n : ℕ
  --> ⊢ ∫ (x : Cf), (rg (ep n) (y x))⁻¹ * ψ x ^ 2 ≤ (∑ k, ∫ (x : Cf), Dv ψ i k x ^ 2) + ∫ (x : Cf), ψ x ^ 2
  · choose a H l using reg h {0} (P:=fun _ _ => 1) (Q:=fun _ _ => 0) (fun _ => ⟨fun s => by simpa using hasDerivAt_const s (1:ℝ),continuous_const⟩) (fun _ => r) n
    --> a : Fin 3 → ℝ
    --> H : ∀ (k : Fin 3), HI (fun x => (∑ A ∈ {0}, YY (fun x => 1) (fun x => 0) (ep n) k (y x) - (∑ A ∈ {0}, XX (fun x => 1) (ep n) k (y x)) ^ 2) * ψ x ^ 2) (a k)
    --> l : ∀ (k : Fin 3), a k ≤ ∫ (x : Cf), Dv ψ i k x ^ 2
    refine ((hi (I n)).le ((HI.sum univ fun k _ => H k).add (hi h.i2)) fun x => ?_).trans (add_le_add (sum_le_sum fun k _ => l k) le_rfl)
    --> x : Cf
    --> ⊢ (rg (ep n) (y x))⁻¹ * ψ x ^ 2 ≤ ∑ i, (∑ A ∈ {0}, YY (fun x => 1) (fun x => 0) (ep n) i (y x) - (∑ A ∈ {0}, XX (fun x => 1) (ep n) i (y x)) ^ 2) * ψ x ^ 2 + ψ x ^ 2
    rw [← sum_mul,← add_one_mul]
    --> ⊢ (rg (ep n) (y x))⁻¹ * ψ x ^ 2 ≤ (∑ i, … + 1) * ψ x ^ 2
    refine mul_le_mul_of_nonneg_right ?_ (sq_nonneg _)
    --> ⊢ (rg (ep n) (y x))⁻¹ ≤ … + 1
    have p := rgp (epp n) (y x)
    --> p : 0 < rg (ep n) (y x)
    have u : (‖y x‖/rg (ep n) (y x))^2 ≤ 1 := pow_le_one₀ (by positivity) ((div_le_one p).2 (rgl _ _))
    rw [div_pow,nsq] at u
    --> u : (∑ k, (y x).ofLp k ^ 2) / rg (ep n) (y x) ^ 2 ≤ 1
    simp only [sum_singleton,XX,YY,Fin.sum_univ_three,div_eq_mul_inv,← inv_pow] at u ⊢
    --> u : ((y x).ofLp 0 ^ 2 + (y x).ofLp 1 ^ 2 + (y x).ofLp 2 ^ 2) * (rg (ep n) (y x))⁻¹ ^ 2 ≤ 1  ⊢ (long)
    have q := inv_pos.2 p
    --> q : 0 < (rg (ep n) (y x))⁻¹  ⊢ (long)
    nlinarith [mul_le_mul_of_nonneg_left u q.le]
  --> x : Cf;  z : y x ≠ 0
  --> ⊢ Tendsto (fun x_1 => (rg (ep x_1) (y x))⁻¹ * ψ x ^ 2) atTop (𝓝 (‖y x‖⁻¹ * ψ x ^ 2))
  · have := rgt (y x)
    --> this : Tendsto (fun n => rg (ep n) (y x)) atTop (𝓝 (rg 0 (y x)))
    rw [rg0] at this
    --> this : Tendsto (fun n => rg (ep n) (y x)) atTop (𝓝 ‖y x‖)
    exact (this.inv₀ (by simpa using z)).mul_const _
lemma coul' {ψ} (h : Test ψ) {i y} (r : Rel' i y) {f : Cf → ℝ} (c : Continuous f) : Integrable fun x => f x/‖y x‖*ψ x^2 := by
  have := ((coul h r).integrableOn.continuousOn_mul c.continuousOn h.c).integrable_of_forall_notMem_eq_zero fun x n => by simp [image_eq_zero_of_notMem_tsupport n]
  --> this : Integrable (fun x => f x * (‖y x‖⁻¹ * ψ x ^ 2)) volume
  simpa only [div_eq_mul_inv,mul_assoc] using this
lemma hardy {ψ} (h : Test ψ) {i} (s : Finset ℕ) {P Q : ℕ → ℝ → ℝ} {y : ℕ → Cf → Space} (p : ∀ A, Prof (P A) (Q A)) (r : ∀ A, Rel' i (y A)) :
    ∃ a, HI (fun x => (∑ k, ((∑ A ∈ s, YY (P A) (Q A) 0 k (y A x))-(∑ A ∈ s, XX (P A) 0 k (y A x))^2))*ψ x^2) a ∧ a ≤ ∫ x, Ki ψ i x := by
  let F := fun e k x => ((∑ A ∈ s, YY (P A) (Q A) e k (y A x))-(∑ A ∈ s, XX (P A) e k (y A x))^2)*ψ x^2
  suffices H : ∀ k, Integrable (F 0 k) ∧ ∫ x, F 0 k x ≤ ∫ x, Dv ψ i k x^2 by
    --> H : ∀ (k : Fin 3), Integrable (F 0 k) volume ∧ ∫ (x : Cf), F 0 k x ≤ ∫ (x : Cf), Dv ψ i k x ^ 2
    refine ⟨_,(HI.sum univ fun k _ => hi (H k).1).cg (fun x => (sum_mul ..).symm) rfl,?_⟩
    --> ⊢ ∑ i, ∫ (x : Cf), F 0 i x ≤ ∫ (x : Cf), Ki ψ i x
    exact (sum_le_sum fun k _ => (H k).2).trans (integral_finset_sum _ fun k _ => h.idv i k).ge
  intro k
  --> k : Fin 3
  choose a H l using fun n => reg h s p r n k
  --> a : ℕ → ℝ
  --> H : ∀ (n : ℕ), HI (fun x => (∑ A ∈ s, YY (P A) (Q A) (ep n) k (y A x) - (∑ A ∈ s, XX (P A) (ep n) k (y A x)) ^ 2) * ψ x ^ 2) (a n)
  --> l : ∀ (n : ℕ), a n ≤ ∫ (x : Cf), Dv ψ i k x ^ 2
  have c1 := fun A => (p A).p
  --> c1 : ∀ (A : ℕ), Continuous (P A)
  have c2 := fun A => (p A).c
  --> c2 : ∀ (A : ℕ), Continuous (Q A)
  have c3 := fun A => (r A).c
  --> c3 : ∀ (A : ℕ), Continuous (y A)
  let B := fun x => ((∑ A ∈ s, (|P A (‖y A x‖^2)|/‖y A x‖+|2*Q A (‖y A x‖^2)*y A x k|))+(∑ A ∈ s, |P A (‖y A x‖^2)|)^2)*ψ x^2
  have I : Integrable B := by
    simp only [B,add_mul,sum_mul]
    --> ⊢ Integrable (fun x => ∑ x_1 ∈ s, (|P x_1 (‖y x_1 x‖ ^ 2)| / ‖y x_1 x‖ * ψ x ^ 2 + |2 * Q x_1 (‖y x_1 x‖ ^ 2) * (y x_1 x).ofLp k| * ψ x ^ 2) + (∑ A ∈ s, |P A (‖y A x‖ ^ 2)|) ^ 2 * ψ x ^ 2) volume
    exact (integrable_finset_sum _ fun A _ => (coul' h (r A) (by fun_prop)).add (h.iv (by fun_prop))).add (h.iv (by fun_prop))
  have u (n) (z : Space) : |z k/rg (ep n) z| ≤ 1 := by
    rw [abs_div,abs_of_pos (rgp (epp n) z),div_le_one (rgp (epp n) z)]
    --> ⊢ |z.ofLp k| ≤ rg (ep n) z
    exact (PiLp.norm_apply_le z k).trans (rgl n z)
  have b (n x) (z : ∀ A, y A x≠0) : ‖F (ep n) k x‖ ≤ B x := by
    simp only [F,B,Real.norm_eq_abs]
    --> ⊢ |(∑ A ∈ s, YY (P A) (Q A) (ep n) k (y A x) - (∑ A ∈ s, XX (P A) (ep n) k (y A x)) ^ 2) * ψ x ^ 2| ≤ (∑ x_1 ∈ s, (|P x_1 (‖y x_1 x‖ ^ 2)| / ‖y x_1 x‖ + |2 * Q x_1 (‖y x_1 x‖ ^ 2) * (y x_1 x).ofLp k|) + (∑ A ∈ s, |P A (‖y A x‖ ^ 2)|) ^ 2) * ψ x ^ 2
    rw [abs_mul,abs_sq]
    --> ⊢ |… - …| * ψ x ^ 2 ≤ …
    refine mul_le_mul_of_nonneg_right ((abs_sub _ _).trans (add_le_add ?_ ?_)) (sq_nonneg _)
    --> ⊢ |∑ A ∈ s, YY (P A) (Q A) (ep n) k (y A x)| ≤ ∑ x_1 ∈ s, (|P x_1 (‖y x_1 x‖ ^ 2)| / ‖y x_1 x‖ + |2 * Q x_1 (‖y x_1 x‖ ^ 2) * (y x_1 x).ofLp k|)
    · refine (abs_sum_le_sum_abs _ _).trans (sum_le_sum fun A _ => ?_)
      --> A : ℕ;  x✝ : A ∈ s
      --> ⊢ |YY (P A) (Q A) (ep n) k (y A x)| ≤ |P A (‖y A x‖ ^ 2)| / ‖y A x‖ + |2 * Q A (‖y A x‖ ^ 2) * (y A x).ofLp k|
      refine (abs_sub _ _).trans (add_le_add ?_ ?_)
      --> ⊢ |P A (‖y A x‖ ^ 2) * (1 - ((y A x).ofLp k / rg (ep n) (y A x)) ^ 2) / rg (ep n) (y A x)| ≤ |P A (‖y A x‖ ^ 2)| / ‖y A x‖
      · rw [abs_div,abs_mul,abs_of_pos (rgp (epp n) _)]
        --> ⊢ |P A (‖y A x‖ ^ 2)| * |1 - …| / rg (ep n) (y A x) ≤ |P A (‖y A x‖ ^ 2)| / ‖y A x‖
        refine div_le_div₀ (abs_nonneg _) (mul_le_of_le_one_right (abs_nonneg _) ?_) (norm_pos_iff.2 (z A)) (rgl _ _)
        --> ⊢ |1 - ((y A x).ofLp k / rg (ep n) (y A x)) ^ 2| ≤ 1
        have := (sq_le_one_iff_abs_le_one _).2 (u n (y A x))
        --> this : ((y A x).ofLp k / rg (ep n) (y A x)) ^ 2 ≤ 1
        rw [abs_of_nonneg (by linarith)]; /-> ⊢ 1 - ((y A x).ofLp k / rg (ep n) (y A x)) ^ 2 ≤ 1 -/ exact sub_le_self _ (sq_nonneg _)
      --> ⊢ |… * ((y A x).ofLp k / rg (ep n) (y A x))| ≤ |2 * Q A (‖y A x‖ ^ 2) * (y A x).ofLp k|
      · rw [abs_mul]; /-> ⊢ … * |(y A x).ofLp k / rg (ep n) (y A x)| ≤ |2 * Q A (‖y A x‖ ^ 2) * (y A x).ofLp k| -/ exact mul_le_of_le_one_right (abs_nonneg _) (u _ _)
    --> ⊢ |(∑ A ∈ s, XX (P A) (ep n) k (y A x)) ^ 2| ≤ (∑ A ∈ s, |P A (‖y A x‖ ^ 2)|) ^ 2
    · rw [abs_pow]
      --> ⊢ |∑ A ∈ s, XX (P A) (ep n) k (y A x)| ^ 2 ≤ (∑ A ∈ s, |P A (‖y A x‖ ^ 2)|) ^ 2
      refine pow_le_pow_left₀ (abs_nonneg _) ((abs_sum_le_sum_abs _ _).trans (sum_le_sum fun A _ => ?_)) 2
      --> A : ℕ;  x✝ : A ∈ s  ⊢ |XX (P A) (ep n) k (y A x)| ≤ |P A (‖y A x‖ ^ 2)|
      rw [XX,abs_mul]; /-> ⊢ |P A (‖y A x‖ ^ 2)| * |(y A x).ofLp k / rg (ep n) (y A x)| ≤ |P A (‖y A x‖ ^ 2)| -/ exact mul_le_of_le_one_right (abs_nonneg _) (u _ _)
  have Z := ae_all_iff.2 fun A => (r A).z
  --> Z : ∀ᵐ (a : Cf), ∀ (i : ℕ), y i a ≠ 0
  have t : ∀ᵐ x, Tendsto (fun n => F (ep n) k x) atTop (𝓝 (F 0 k x)) := Z.mono fun x z => by
    --> x : Cf;  z : ∀ (i : ℕ), y i x ≠ 0  ⊢ Tendsto (fun n => F (ep n) k x) atTop (𝓝 (F 0 k x))
    have n (A) : rg 0 (y A x) ≠ 0 := by simpa [rg0] using z A
    have q := fun A => (tendsto_const_nhds (x:=y A x k)).div (rgt _) (n A)
    --> q : ∀ (A : ℕ), Tendsto ((fun x_1 => (y A x).ofLp k) / fun n => rg (ep n) (y A x)) atTop (𝓝 ((y A x).ofLp k / rg 0 (y A x)))
    exact ((tendsto_finset_sum s fun A _ => (((((q A).pow 2).const_sub 1).const_mul _).div (rgt _) (n A)).sub ((q A).const_mul _)).sub ((tendsto_finset_sum s fun A _ => (q A).const_mul _).pow 2)).mul_const _
  exact ⟨I.mono' (aestronglyMeasurable_of_tendsto_ae _ (fun n => (H n).1.1) t) ((t.and Z).mono fun x w => le_of_tendsto' w.1.norm fun n => b n x w.2),
    le_of_tendsto' (tendsto_integral_of_dominated_convergence B (fun n => (H n).1.1) I (fun n => Z.mono (b n)) t) fun n => (H n).2.le.trans (l n)⟩
lemma sumXY (P Q) {y : Space} (z : y≠0) : ∑ k, (YY P Q 0 k y-XX P 0 k y^2)=2*(P (‖y‖^2)/‖y‖)-2*‖y‖*Q (‖y‖^2)-P (‖y‖^2)^2 := by
  have n := norm_ne_zero_iff.2 z
  --> n : ‖y‖ ≠ 0
  have e : y 0^2=‖y‖^2-y 1^2-y 2^2 := by rw [nsq,Fin.sum_univ_three]; /-> ⊢ y.ofLp 0 ^ 2 = y.ofLp 0 ^ 2 + y.ofLp 1 ^ 2 + y.ofLp 2 ^ 2 - y.ofLp 1 ^ 2 - y.ofLp 2 ^ 2 -/ ring
  have hk (k : Fin 3) : YY P Q 0 k y-XX P 0 k y^2=P (‖y‖^2)/‖y‖-y k^2*(P (‖y‖^2)/‖y‖^3+2*Q (‖y‖^2)/‖y‖+P (‖y‖^2)^2/‖y‖^2) := by simp only [XX,YY,rg0]; /-> ⊢ P (‖y‖ ^ 2) * (1 - (y.ofLp k / ‖y‖) ^ 2) / ‖y‖ - 2 * Q (‖y‖ ^ 2) * y.ofLp k * (y.ofLp k / ‖y‖) - (P (‖y‖ ^ 2) * (y.ofLp k / ‖y‖)) ^ 2 = … -/ ring
  simp only [hk,Fin.sum_univ_three,e]; field_simp; ring
lemma hinge (b s : ℝ) : HasDerivAt (fun s => max (1-b*s) 0^2) (-(2*b*max (1-b*s) 0)) s := by
  have d (t : ℝ) : HasDerivAt (fun t : ℝ => max t 0^2) (2*max t 0) t := by
    refine hasDerivAt_of_hasDerivAt_of_ne' (x:=0) (g:=fun t : ℝ => 2*max t 0) (fun t n => ?_) (by fun_prop) (by fun_prop) t
    --> n : t ≠ 0
    rcases n.lt_or_gt with l|l
    --> l : t < 0
    · exact ((hasDerivAt_const t (0:ℝ)).congr_deriv (by simp [l.le])).congr_of_eventuallyEq ((eventually_lt_nhds l).mono fun x h => by simp [h.le])
    --> l : 0 < t
    · exact ((hasDerivAt_pow 2 t).congr_deriv (by simp [l.le])).congr_of_eventuallyEq ((eventually_gt_nhds l).mono fun x h => by simp [h.le])
  exact ((d _).comp s (((hasDerivAt_id' s).const_mul b).const_sub 1)).congr_deriv (by ring)

def gg (a : ℝ) (c x : Space) := Real.exp (-a*‖x-c‖^2)
lemma gsym (a c x) : gg a c x=gg a x c := by rw [gg,gg,norm_sub_rev]
lemma gint {a} (p : 0<a) (c) : HI (gg a c) (√(Real.pi/a)^3) := by
  have e : ∫ x, gg a c x=√(Real.pi/a)^3 := by
    unfold gg
    rw [integral_sub_right_eq_self (fun x : Space => Real.exp (-a*‖x‖^2)),GaussianFourier.integral_rexp_neg_mul_sq_norm p,Real.sqrt_eq_rpow,← Real.rpow_natCast,← Real.rpow_mul (by positivity)]
    norm_num
  exact ⟨.of_integral_ne_zero (by rw [e]; positivity),e⟩
def mid (a b : ℝ) (c d : Space) : Space := (a+b)⁻¹•(a•c+b•d)
lemma gmul {a b} (p : 0<a) (q : 0<b) (c d x) : gg a c x*gg b d x=Real.exp (-(a*b/(a+b))*‖c-d‖^2)*gg (a+b) (mid a b c d) x := by
  simp only [gg,← Real.exp_add,nsq,Fin.sum_univ_three,mid,PiLp.sub_apply,PiLp.add_apply,PiLp.smul_apply,smul_eq_mul]
  congr 1; field_simp; ring
lemma gov {a b} (p : 0<a) (q : 0<b) (c d) : HI (fun x => gg a c x*gg b d x) (ov a b (‖c-d‖^2)) :=
  ((gint (add_pos p q) _).mul _).cg (fun x => (gmul p q c d x).symm) (mul_comm _ _)
lemma ovp {a} (p : 0<a) : 0<ov (2*a) (2*a) 0 := by unfold ov; /-> ⊢ 0 < √(Real.pi / (2 * a + 2 * a)) ^ 3 * Real.exp (-(2 * a * (2 * a) / (2 * a + 2 * a)) * 0) -/ positivity
lemma gker {a} (p : 0<a) (c d) : HI (fun x => gg (2*a) c x*gg (2*a) d x) (ov (2*a) (2*a) 0*gg a d c) :=
  (gov (by positivity) (by positivity) c d).cg (fun _ => rfl) (by
    --> ⊢ ov (2 * a) (2 * a) (‖c - d‖ ^ 2) = ov (2 * a) (2 * a) 0 * gg a d c
    have : 2*a*(2*a)/(2*a+2*a)=a := by field_simp; /-> ⊢ 2 = 1 + 1 -/ ring
    simp [ov,gg,this])
def nu (A : ℕ) : Space := !₂[nx A,ny A,nz A]
lemma nud (A B) : dd A B=‖nu A-nu B‖^2 := by rw [nsq]; /-> ⊢ dd A B = ∑ k, (nu A - nu B).ofLp k ^ 2 -/ simp [dd,nu,Fin.sum_univ_three]
lemma nul : nuclei=(List.range 13).map fun A => (ZZ A,nu A) := by
  simp [nuclei,List.range_succ,ZZ,nu,nx,ny,nz]
def Sy := screened vv 44 22 nuclei
lemma pote (x : Cf) : Sy.potential x=rep+∑ i, ((∑ j ∈ Iio i, vv ‖x i-x j‖)-∑ A ∈ range 13, ZZ A*vv ‖x i-nu A‖) := by
  have a : screenedRepulsion vv nuclei=rep := by
    rw [nul]; simp only [rep,sum_range_succ,sum_range_zero]; simp [List.range_succ,screenedRepulsion,nud,add_assoc]
  simp only [Sy,screened,a]
  --> ⊢ rep + ∑ i, (∑ j < i, vv ‖x i - x j‖ - (List.map (fun n => n.1 * vv ‖x i - n.2‖) nuclei).sum) = …
  simp only [nul,List.map_map]; /-> ⊢ rep + ∑ x_1, (∑ j < x_1, vv ‖x x_1 - x j‖ - (List.map ((fun n => n.1 * vv ‖x x_1 - n.2‖) ∘ fun A => (ZZ A, nu A)) (List.range 13)).sum) = … -/ rfl
lemma kine (ψ x) : kinetic Sy.mass ψ x=1/2*∑ i, Ki ψ i x := by
  simp only [kinetic,Sy,screened,Ki,Dv,ek,← sum_div]; /-> ⊢ (∑ i, ∑ i_1, (fderiv ℝ ψ x) (Pi.single i (EuclideanSpace.single i_1 1)) ^ 2) / (2 * 1) = 1 / 2 * ∑ i, ∑ k, (fderiv ℝ ψ x) (Pi.single i (EuclideanSpace.single k 1)) ^ 2 -/ ring
lemma ener {ψ} (h : Test ψ) : HI (fun x => Sy.potential x*ψ x^2) (Sy.energy ψ-1/2*∑ i, ∫ x, Ki ψ i x) := by
  have v {i y} (r : Rel' i y) : Integrable fun x => vv ‖y x‖*ψ x^2 := coul' h r (by have := r.c; /-> i : Fin 44;  y : Cf → Space;  r : Rel' i y;  this : Continuous y  ⊢ Continuous fun x => Real.exp (-0.25 * ‖y x‖) -/ fun_prop)
  have I : Integrable fun x => Sy.potential x*ψ x^2 := by
    simp only [pote,add_mul,sum_mul,sub_mul,mul_assoc]
    --> ⊢ Integrable (fun x => rep * ψ x ^ 2 + ∑ x_1, (∑ i < x_1, vv ‖x x_1 - x i‖ * ψ x ^ 2 - ∑ x_2 ∈ range 13, ZZ x_2 * (vv ‖x x_1 - nu x_2‖ * ψ x ^ 2))) volume
    exact (((hi h.i2).mul _).add (HI.sum _ fun i _ => (HI.sum _ fun j m => hi (v (rel2 (mem_Iio.1 m).ne))).sub (HI.sum _ fun A _ => (hi (v (rel1 i _))).mul _))).1
  refine ⟨I,?_⟩
  --> ⊢ ∫ (x : Fin 44 → Space), (fun x => Sy.potential x * ψ x ^ 2) x = Sy.energy ψ - 1 / 2 * ∑ i, ∫ (x : Cf), Ki ψ i x
  simp only [Particles.energy,kine]
  --> ⊢ ∫ (x : Fin 44 → Space), Sy.potential x * ψ x ^ 2 = (∫ (x : Fin 44 → Space), 1 / 2 * ∑ i, Ki ψ i x + Sy.potential x * ψ x ^ 2) - 1 / 2 * ∑ i, ∫ (x : Cf), Ki ψ i x
  rw [(((HI.sum univ fun i _ => hi (h.ik i)).mul (1/2)).add (hi I)).2]; /-> ⊢ … = ((1 / 2 * ∑ i, ∫ (x : Cf), Ki ψ i x) + ∫ (x : Cf), Sy.potential x * ψ x ^ 2) - 1 / 2 * ∑ i, ∫ (x : Cf), Ki ψ i x -/ ring
end
noncomputable section
lemma cover {a b r : ℝ} (l : a<r) (u : r ≤ b) : ∃ i<60000, a ≤ node a b i ∧ node a b i ≤ r ∧ r ≤ node a b (i+1) := by
  have this (n) : r ≤ node a b n → ∃ i<n, node a b i ≤ r ∧ r ≤ node a b (i+1) := by
    induction n with
    --> ⊢ r ≤ node a b 0 → ∃ i < 0, node a b i ≤ r ∧ r ≤ node a b (i + 1)
    | zero => intro h; simp [node] at h; /-> h : r ≤ a -/ linarith
    | succ n ih =>
      --> ih : r ≤ node a b n → ∃ i < n, node a b i ≤ r ∧ r ≤ node a b (i + 1)
      --> ⊢ r ≤ node a b (n + 1) → ∃ i < n + 1, node a b i ≤ r ∧ r ≤ node a b (i + 1)
      intro h
      --> h : r ≤ node a b (n + 1)
      rcases le_total r (node a b n) with k|k
      --> k : r ≤ node a b n
      · obtain ⟨i,p,q⟩ := ih k; /-> i : ℕ;  p : i < n;  q : node a b i ≤ r ∧ r ≤ node a b (i + 1) -/ exact ⟨i,by omega,q⟩
      --> k : node a b n ≤ r
      · exact ⟨n,by omega,k,h⟩
  obtain ⟨i,p,q⟩ := this 60000 (by simpa [node] using u)
  --> i : ℕ;  p : i < 60000;  q : node a b i ≤ r ∧ r ≤ node a b (i + 1)
  exact ⟨i,p,le_add_of_nonneg_right (mul_nonneg (by linarith) (sq_nonneg _)),q⟩
lemma vp {r} (h : 0 ≤ r) : 0 ≤ vv r := by unfold vv; /-> ⊢ 0 ≤ Real.exp (-0.25 * r) / r -/ positivity
lemma va {r s} (h : 0<r) (l : r ≤ s) : vv s ≤ vv r := div_le_div₀ (Real.exp_pos _).le (Real.exp_le_exp.2 (by linarith)) h l
lemma mxl (a) {l u r} (p : l ≤ r) (q : r ≤ u) : a*r ≤ mx a l u := by
  rcases le_total 0 a with h|h
  --> h : 0 ≤ a
  · exact le_max_of_le_right (by nlinarith)
  --> h : a ≤ 0
  · exact le_max_of_le_left (by nlinarith)
lemma mnl (a : ℝ) {l u r} (p : l ≤ r) (q : r ≤ u) : min (a*l) (a*u) ≤ a*r := by
  rcases le_total 0 a with h|h
  · exact min_le_of_left_le (by nlinarith)
  · exact min_le_of_right_le (by nlinarith)
def Pf (A : ℕ) (s : ℝ) := ∑ k ∈ range 40, pc A k*max (1-pb A k*s) 0^2
def Qf (A : ℕ) (s : ℝ) := ∑ k ∈ range 40, 2*pc A k*pb A k*max (1-pb A k*s) 0
lemma prof (A) : Prof (Pf A) (Qf A) := ⟨fun s => (HasDerivAt.fun_sum fun k _ => (hinge (pb A k) s).const_mul (pc A k)).congr_deriv (by
  --> ⊢ ∑ i ∈ range 40, pc A i * -(2 * pb A i * max (1 - pb A i * s) 0) = -Qf A s
  rw [Qf,← sum_neg_distrib]; exact sum_congr rfl fun _ _ => by ring),by unfold Qf; /-> ⊢ Continuous fun s => ∑ k ∈ range 40, 2 * pc A k * pb A k * max (1 - pb A k * s) 0 -/ fun_prop⟩
def FF (A : ℕ) (r : ℝ) := ZZ A*vv r-UU A r+Pf A (r^2)^2/2-Pf A (r^2)/r+r*Qf A (r^2)
lemma tri (f : Fin 44 → Fin 44 → ℝ) (s : ∀ i j, f i j=f j i) : ∑ i, ∑ j, f i j=2*(∑ i, ∑ j ∈ Iio i, f i j)+∑ i, f i i := by
  have a : ∑ i, ∑ j ∈ Ioi i, f i j=∑ i, ∑ j ∈ Iio i, f i j := by
    rw [sum_comm' (t':=univ) (s':=fun j => Iio j) (by simp)]
    --> ⊢ ∑ y, ∑ x < y, f x y = ∑ i, ∑ j < i, f i j
    exact sum_congr rfl fun _ _ => sum_congr rfl fun _ _ => s _ _
  have b (i) : ∑ j, f i j=∑ j ∈ Iio i, f i j+(f i i+∑ j ∈ Ioi i, f i j) := by
    rw [← sum_add_sum_compl (Iio i),show (Iio i)ᶜ=Ici i by ext; simp,Ici_eq_cons_Ioi,sum_cons]
  simp only [b,sum_add_distrib,a]; /-> ⊢ ∑ x, ∑ j < x, f x j + (∑ x, f x x + ∑ x, ∑ j < x, f x j) = 2 * ∑ x, ∑ j < x, f x j + ∑ x, f x x -/ ring
lemma tric (c : ℝ) : ∑ i : Fin 44, ∑ j ∈ Iio i, c=946*c := by
  have := tri (fun _ _ => c) (by simp)
  simp at this ⊢; linarith
section
variable (F : Facts)
include F
lemma Gp {f} (h : f<3) (r) : 0 ≤ Gs f r := sum_nonneg fun k m => mul_nonneg (F.1 f h k (mem_range.1 m)).2 (Real.exp_pos _).le
lemma Ga {f r s} (h : f<3) (p : 0 ≤ r) (l : r ≤ s) : Gs f s ≤ Gs f r := sum_le_sum fun k m => by
  --> ⊢ gc f k * Real.exp (-ga f k * s ^ 2) ≤ gc f k * Real.exp (-ga f k * r ^ 2)
  obtain ⟨a,b⟩ := F.1 f h k (mem_range.1 m)
  --> a : 0 < ga f k;  b : 0 ≤ gc f k
  simp only [neg_mul]; /-> ⊢ gc f k * Real.exp (-(ga f k * s ^ 2)) ≤ gc f k * Real.exp (-(ga f k * r ^ 2)) -/ gcongr
lemma Ua {A r s} (h : A<13) (p : 0 ≤ r) (l : r ≤ s) : 0 ≤ UU A s ∧ UU A s ≤ UU A r := by
  have c (k) (m : k ∈ range (gn 0)) := F.1 0 (by simp) k (mem_range.1 m)
  --> c : ∀ k ∈ range (gn 0), 0 < ga 0 k ∧ 0 ≤ gc 0 k
  have d (k m) : 0 ≤ gc 0 k/nk 0 k := div_nonneg (c k m).2 (ovp (c k m).1).le
  refine ⟨sum_nonneg fun k m => mul_nonneg (d k m) (sum_nonneg fun j n => ?_),sum_le_sum fun k m => mul_le_mul_of_nonneg_left (sum_le_sum fun j n => ?_) (d k m)⟩
  --> k : ℕ;  m : k ∈ range (gn 0);  j : ℕ;  n : j ∈ range 4
  --> ⊢ 0 ≤ sd k A j * ov (2 * ga 0 k) (sb k A j) (s ^ 2)
  all_goals
    obtain ⟨a,b⟩ := F.2.1 k (mem_range.1 m) A h j (mem_range.1 n)
    have := (c k m).1
    simp only [ov,neg_mul]
  --> a : 0 < sb k A j;  b : 0 ≤ sd k A j;  this : 0 < ga 0 k
  --> ⊢ 0 ≤ sd k A j * (√(Real.pi / (2 * ga 0 k + sb k A j)) ^ 3 * Real.exp (-(2 * ga 0 k * sb k A j / (2 * ga 0 k + sb k A j) * s ^ 2)))
  · positivity
  --> a : 0 < sb k A j;  b : 0 ≤ sd k A j;  this : 0 < ga 0 k
  --> ⊢ sd k A j * (√(Real.pi / (2 * ga 0 k + sb k A j)) ^ 3 * Real.exp (-(2 * ga 0 k * sb k A j / (2 * ga 0 k + sb k A j) * s ^ 2))) ≤ sd k A j * (√(Real.pi / (2 * ga 0 k + sb k A j)) ^ 3 * Real.exp (-(2 * ga 0 k * sb k A j / (2 * ga 0 k + sb k A j) * r ^ 2)))
  · gcongr
lemma Gl {f r} (h : f<2) (p : 0<r) : Gs f r ≤ vv r+0.0001 := by
  obtain ⟨a,b⟩ := F.2.2.2.2.2.1 f h
  --> a : Gs f 40 ≤ 1e-4;  b : ∀ i < 60000, Gs f (node 0 40 i) ≤ vv (node 0 40 (i + 1)) + 1e-4
  have h : f<3 := by omega
  rcases le_total r 40 with l|l
  --> l : r ≤ 40
  · obtain ⟨i,m,x,y,z⟩ := cover p l
    --> i : ℕ;  m : i < 60000;  x : 0 ≤ node 0 40 i;  y : node 0 40 i ≤ r;  z : r ≤ node 0 40 (i + 1)
    linarith [b i m,Ga F h x y,va p z]
  --> l : 40 ≤ r
  · linarith [Ga F h (by norm_num) l,vp p.le]
lemma Gu {r} (p : 0.0001<r) : vv r ≤ Gs 2 r+0.0001 := by
  obtain ⟨a,_,b⟩ := F.2.2.2.2.2.2.1
  --> a : vv 40 ≤ 1e-4;  left✝ : 50000 ≤ Gs 2 1e-4
  --> b : ∀ i < 60000, vv (node 1e-4 40 i) ≤ Gs 2 (node 1e-4 40 (i + 1)) + 1e-4
  rcases le_total r 40 with l|l
  --> l : r ≤ 40
  · obtain ⟨i,m,x,y,z⟩ := cover p l
    --> i : ℕ;  m : i < 60000;  x : 1e-4 ≤ node 1e-4 40 i;  y : node 1e-4 40 i ≤ r
    --> z : r ≤ node 1e-4 40 (i + 1)
    linarith [b i m,Ga F (f:=2) (by simp) (by linarith) z,va (by linarith) y]
  --> l : 40 ≤ r
  · linarith [va (by norm_num) l,Gp F (f:=2) (by simp) r]
lemma Pz {A r} (h : A<13) (l : rad A ≤ r) : Pf A (r^2)=0 ∧ Qf A (r^2)=0 := by
  have this (k) (m : k ∈ range 40) : max (1-pb A k*r^2) 0=0 := by
    obtain ⟨a,b⟩ := F.2.2.1 A h k (mem_range.1 m)
    --> a : 0 < pb A k;  b : 1 ≤ pb A k * rad A ^ 2
    have := pow_le_pow_left₀ (F.2.2.2.1 A h).1.le l 2
    --> this : rad A ^ 2 ≤ r ^ 2
    exact max_eq_right (by nlinarith)
  constructor <;> exact sum_eq_zero fun k m => by rw [this k m]; simp
lemma Fout {A r} (h : A<13) (l : rad A ≤ r) : FF A r ≤ qq A*vv r+0.0001 := by
  obtain ⟨a,b,c,d⟩ := F.2.2.2.1 A h
  --> a : 0 < rad A;  b : 0 ≤ qq A;  c : qq A ≤ ZZ A;  d : (ZZ A - qq A) * vv 40 ≤ 1e-4
  have p := a.trans_le l
  --> p : 0 < r
  have c := sub_nonneg.2 c
  --> c : 0 ≤ ZZ A - qq A
  rw [FF,(Pz F h l).1,(Pz F h l).2,zero_div]
  --> ⊢ ZZ A * vv r - UU A r + 0 ^ 2 / 2 - 0 + r * 0 ≤ qq A * vv r + 1e-4
  rcases le_total r 40 with u|u
  --> u : r ≤ 40
  · obtain ⟨i,m,x,y,z⟩ : ∃ i<60000, rad A ≤ node (rad A) 40 i ∧ node (rad A) 40 i ≤ r ∧ r ≤ node (rad A) 40 (i+1) := by
      rcases l.lt_or_eq with l|l
      --> l : rad A < r
      · exact cover l u
      --> l : rad A = r
      · refine ⟨0,?_⟩; norm_num [node,l]; /-> ⊢ r ≤ 40 -/ exact u
    linarith [F.2.2.2.2.2.2.2.1 A h i m,(Ua F h p.le z).2,mul_le_mul_of_nonneg_left (va (a.trans_le x) y) c]
  --> u : 40 ≤ r
  · linarith [(Ua F h p.le le_rfl).1,mul_le_mul_of_nonneg_left (va (by norm_num) u) c]
lemma mmp {A B} (a : A<13) (b : B<13) (n : B≠A) : rad B ≤ mm A B ∧ 0< mm A B := by
  have := (F.2.2.2.2.1 A a B b).resolve_left n
  --> this : rad A + rad B ≤ √(dd A B)
  have := (F.2.2.2.1 B b).1
  --> this : 0 < rad B
  unfold mm; /-> ⊢ rad B ≤ (√(dd A B) + rad B - rad A) / 2 ∧ 0 < (√(dd A B) + rad B - rad A) / 2 -/ constructor <;> linarith
lemma Fall {A r} (h : A<13) (p : 0<r) : FF A r+tl A r ≤ ee := by
  obtain ⟨a,b,c,-⟩ := F.2.2.2.1 A h
  --> a : 0 < rad A;  b : 0 ≤ qq A;  c : qq A ≤ ZZ A
  rcases le_total r (rad A) with w|w
  --> w : r ≤ rad A
  · obtain ⟨i,m,x,y,z⟩ := cover p w
    --> i : ℕ;  m : i < 60000;  x : 0 ≤ node 0 (rad A) i;  y : node 0 (rad A) i ≤ r
    --> z : r ≤ node 0 (rad A) (i + 1)
    have C := F.2.2.2.2.2.2.2.2.1 A h i m
    --> C : cell A (node 0 (rad A) i) (node 0 (rad A) (i + 1)) ≤ 0
    generalize node 0 (rad A) i=l at *
    --> l : ℝ;  x : 0 ≤ l;  y : l ≤ r;  C : cell A l (node 0 (rad A) (i + 1)) ≤ 0
    generalize node 0 (rad A) (i+1)=u at *
    --> u : ℝ;  z : r ≤ u;  C : cell A l u ≤ 0
    have H {s t} (p : 0 ≤ s) (q : s ≤ t) {k} (m : k ∈ range 40) : hg A k t ≤ hg A k s := by
      have := (F.2.2.1 A h k (mem_range.1 m)).1
      --> this : 0 < pb A k
      unfold hg; /-> ⊢ max (1 - pb A k * t ^ 2) 0 ≤ max (1 - pb A k * s ^ 2) 0 -/ gcongr
    have K {s t} (p : 0 ≤ s) (q : s ≤ t) {k} (m : k ∈ range 40) : hg A k t^2 ≤ hg A k s^2 := pow_le_pow_left₀ (le_max_right _ _) (H p q m) 2
    have p1 : Plo A l u ≤ Pf A (r^2) := sum_le_sum fun k m => mnl _ (K p.le z m) (K x y m)
    have p2 : Pf A (r^2) ≤ Phi A l u := sum_le_sum fun k m => mxl _ (K p.le z m) (K x y m)
    have p3 : Qf A (r^2) ≤ Qhi A l u := sum_le_sum fun k m => mxl _ (H p.le z m) (H x y m)
    have p4 := pow_le_pow_left₀ (abs_nonneg _) (abs_le_max_abs_abs p1 p2) 2
    --> p4 : |Pf A (r ^ 2)| ^ 2 ≤ max |Plo A l u| |Phi A l u| ^ 2
    rw [sq_abs] at p4
    --> p4 : Pf A (r ^ 2) ^ 2 ≤ max |Plo A l u| |Phi A l u| ^ 2
    have t : tl A r ≤ tl A u := sum_le_sum fun B m => by
      --> B : ℕ;  m : B ∈ range 13
      --> ⊢ (if B = A then 0 else qq B * vv (max (√(dd A B) - r) (mm A B))) ≤ if B = A then 0 else qq B * vv (max (√(dd A B) - u) (mm A B))
      split_ifs with n
      --> n : B = A  ⊢ 0 ≤ 0
      · rfl
      --> n : ¬B = A  ⊢ qq B * vv (max (√(dd A B) - r) (mm A B)) ≤ qq B * vv (max (√(dd A B) - u) (mm A B))
      · exact mul_le_mul_of_nonneg_left (va (lt_max_of_lt_right (mmp F h (mem_range.1 m) n).2) (by gcongr)) (F.2.2.2.1 B (mem_range.1 m)).2.1
    have D := (add_le_add le_rfl (mxl _ y z)).trans C
    --> D : ZZ A * Real.exp (-0.25 * l) - Plo A l u + (max |Plo A l u| |Phi A l u| ^ 2 / 2 + mx (Qhi A l u) l u - UU A u + tl A u - ee) * r ≤ 0
    have e : ZZ A*Real.exp (-0.25*r) ≤ ZZ A*Real.exp (-0.25*l) := mul_le_mul_of_nonneg_left (Real.exp_le_exp.2 (by linarith)) (b.trans c)
    have : ZZ A*vv r-Pf A (r^2)/r ≤  -(max |Plo A l u| |Phi A l u|^2/2+mx (Qhi A l u) l u-UU A u+tl A u-ee) := by
      rw [vv,← mul_div_assoc,← sub_div,div_le_iff₀ p]; /-> ⊢ ZZ A * Real.exp (-0.25 * r) - Pf A (r ^ 2) ≤ … * r -/ linarith
    unfold FF
    --> ⊢ ZZ A * vv r - UU A r + Pf A (r ^ 2) ^ 2 / 2 - Pf A (r ^ 2) / r + r * Qf A (r ^ 2) + tl A r ≤ ee
    linarith [mxl (Qhi A l u) y z,mul_le_mul_of_nonneg_left p3 p.le,(Ua F h p.le z).2]
  --> w : rad A ≤ r
  · refine le_trans (add_le_add ?_ (sum_le_sum fun B m => ?_)) (F.2.2.2.2.2.2.2.2.2.1 A h)
    --> ⊢ FF A r ≤ qq A * vv (rad A) + 1e-4
    · linarith [Fout F h w,mul_le_mul_of_nonneg_left (va a w) b]
    --> B : ℕ;  m : B ∈ range 13
    --> ⊢ (if B = A then 0 else qq B * vv (max (√(dd A B) - r) (mm A B))) ≤ if B = A then 0 else qq B * vv (mm A B)
    · split_ifs with n
      --> n : B = A  ⊢ 0 ≤ 0
      · rfl
      --> n : ¬B = A  ⊢ qq B * vv (max (√(dd A B) - r) (mm A B)) ≤ qq B * vv (mm A B)
      · exact mul_le_mul_of_nonneg_left (va (mmp F h (mem_range.1 m) n).2 (le_max_right _ _)) (F.2.2.2.1 B (mem_range.1 m)).2.1
omit F in
lemma dtri (y : Space) (A B) : √(dd A B) ≤ ‖y-nu A‖+‖y-nu B‖ := by
  simpa [nud,dist_eq_norm] using dist_triangle_left (nu A) (nu B) y
lemma Fsum {y : Space} (z : ∀ A, y-nu A≠0) : ∑ A ∈ range 13, FF A ‖y-nu A‖ ≤ ee+0.0013 := by
  obtain ⟨A,m,H⟩ := exists_min_image (range 13) (fun A => ‖y-nu A‖-rad A) (by simp)
  --> A : ℕ;  m : A ∈ range 13;  H : ∀ x' ∈ range 13, ‖y - nu A‖ - rad A ≤ ‖y - nu x'‖ - rad x'
  have a := mem_range.1 m
  --> a : A < 13
  have : ∑ B ∈ range 13, FF B ‖y-nu B‖ ≤ ∑ B ∈ range 13, ((if B=A then FF B ‖y-nu B‖ else 0)+(if B=A then 0 else qq B*vv (max (√(dd A B)-‖y-nu A‖) (mm A B)))+0.0001) := sum_le_sum fun B k => by
    --> B : ℕ;  k : B ∈ range 13
    --> ⊢ FF B ‖y - nu B‖ ≤ ((if B = A then FF B ‖y - nu B‖ else 0) + if B = A then 0 else qq B * vv (max (√(dd A B) - ‖y - nu A‖) (mm A B))) + 1e-4
    split_ifs with n
    --> n : B = A  ⊢ FF B ‖y - nu B‖ ≤ FF B ‖y - nu B‖ + 0 + 1e-4
    · linarith
    --> n : ¬B = A  ⊢ FF B ‖y - nu B‖ ≤ 0 + qq B * vv (max (√(dd A B) - ‖y - nu A‖) (mm A B)) + 1e-4
    have b := mem_range.1 k
    --> b : B < 13
    have t := dtri y A B
    --> t : √(dd A B) ≤ ‖y - nu A‖ + ‖y - nu B‖
    have u : mm A B ≤ ‖y-nu B‖ := by unfold mm; /-> ⊢ (√(dd A B) + rad B - rad A) / 2 ≤ ‖y - nu B‖ -/ linarith [H B k]
    rw [zero_add]; /-> ⊢ FF B ‖y - nu B‖ ≤ qq B * vv (max (√(dd A B) - ‖y - nu A‖) (mm A B)) + 1e-4 -/ exact (Fout F b ((mmp F a b n).1.trans u)).trans (add_le_add (mul_le_mul_of_nonneg_left (va (lt_max_of_lt_right (mmp F a b n).2) (max_le (by linarith) u)) (F.2.2.2.1 B b).2.1) le_rfl)
  rw [sum_add_distrib,sum_add_distrib,sum_ite_eq',if_pos m,← tl,sum_const,card_range,nsmul_eq_mul] at this
  --> this : ∑ B ∈ range 13, FF B ‖y - nu B‖ ≤ FF A ‖y - nu A‖ + tl A ‖y - nu A‖ + ↑13 * 1e-4
  push_cast at this
  --> this : ∑ B ∈ range 13, FF B ‖y - nu B‖ ≤ FF A ‖y - nu A‖ + tl A ‖y - nu A‖ + 13 * 1e-4
  linarith [Fall F a (norm_pos_iff.2 (z A))]
lemma oneb {y : Space} (z : ∀ A, y-nu A≠0) : (∑ A ∈ range 13, ZZ A*vv ‖y-nu A‖)-(∑ A ∈ range 13, UU A ‖y-nu A‖)-1/2*(∑ k, ((∑ A ∈ range 13, YY (Pf A) (Qf A) 0 k (y-nu A))-(∑ A ∈ range 13, XX (Pf A) 0 k (y-nu A))^2)) ≤ ee+0.0013 := by
  have this (k) : (∑ A ∈ range 13, XX (Pf A) 0 k (y-nu A))^2=∑ A ∈ range 13, XX (Pf A) 0 k (y-nu A)^2 := by
    simp only [sq,sum_mul_sum]
    --> ⊢ ∑ i ∈ range 13, ∑ j ∈ range 13, XX (Pf i) 0 k (y - nu i) * XX (Pf j) 0 k (y - nu j) = ∑ x ∈ range 13, XX (Pf x) 0 k (y - nu x) * XX (Pf x) 0 k (y - nu x)
    refine sum_congr rfl fun A a => sum_eq_single_of_mem A a fun B b n => ?_
    --> A : ℕ;  a : A ∈ range 13;  B : ℕ;  b : B ∈ range 13;  n : B ≠ A
    --> ⊢ XX (Pf A) 0 k (y - nu A) * XX (Pf B) 0 k (y - nu B) = 0
    rw [mem_range] at a b
    --> a : A < 13;  b : B < 13
    have := (F.2.2.2.2.1 A a B b).resolve_left n
    --> this : rad A + rad B ≤ √(dd A B)
    rcases le_total (rad A) ‖y-nu A‖ with l|l
    --> l : rad A ≤ ‖y - nu A‖
    · simp [XX,(Pz F a l).1]
    --> l : ‖y - nu A‖ ≤ rad A
    · simp [XX,(Pz F b (r:=‖y-nu B‖) (by linarith [dtri y A B])).1]
  simp only [this,← sum_sub_distrib]
  --> ⊢ ∑ x ∈ range 13, (ZZ x * vv ‖y - nu x‖ - UU x ‖y - nu x‖) - 1 / 2 * ∑ x, ∑ x_1 ∈ range 13, (YY (Pf x_1) (Qf x_1) 0 x (y - nu x_1) - XX (Pf x_1) 0 x (y - nu x_1) ^ 2) ≤ ee + 13e-4
  rw [sum_comm,mul_sum,← sum_sub_distrib]
  --> ⊢ ∑ x ∈ range 13, (ZZ x * vv ‖y - nu x‖ - UU x ‖y - nu x‖ - 1 / 2 * ∑ x_1, (YY (Pf x) (Qf x) 0 x_1 (y - nu x) - XX (Pf x) 0 x_1 (y - nu x) ^ 2)) ≤ ee + 13e-4
  refine le_trans (sum_le_sum fun A _ => ?_) (Fsum F z)
  --> A : ℕ;  x✝ : A ∈ range 13
  --> ⊢ ZZ A * vv ‖y - nu A‖ - UU A ‖y - nu A‖ - 1 / 2 * ∑ x, (YY (Pf A) (Qf A) 0 x (y - nu A) - XX (Pf A) 0 x (y - nu A) ^ 2) ≤ FF A ‖y - nu A‖
  rw [sumXY _ _ (z A),FF]; /-> ⊢ … - 1 / 2 * (2 * (Pf A (‖y - nu A‖ ^ 2) / ‖y - nu A‖) - 2 * ‖y - nu A‖ * Qf A (‖y - nu A‖ ^ 2) - Pf A (‖y - nu A‖ ^ 2) ^ 2) ≤ ZZ A * vv ‖y - nu A‖ - UU A ‖y - nu A‖ + Pf A (‖y - nu A‖ ^ 2) ^ 2 / 2 - Pf A (‖y - nu A‖ ^ 2) / ‖y - nu A‖ + ‖y - nu A‖ * Qf A (‖y - nu A‖ ^ 2) -/ linarith
lemma ons (x : Cf) : 2*(∑ i, ∑ A ∈ range 13, UU A ‖x i-nu A‖) ≤ (∑ i, ∑ j, Gs 0 ‖x i-x j‖)+∑ k ∈ range (gn 0), gc 0 k/nk 0 k*JJ k := by
  simp only [UU,Gs]
  --> ⊢ 2 * ∑ i, ∑ A ∈ range 13, ∑ k ∈ range (gn 0), gc 0 k / nk 0 k * ∑ m ∈ range 4, sd k A m * ov (2 * ga 0 k) (sb k A m) (‖x i - nu A‖ ^ 2) ≤ ∑ i, ∑ j, ∑ k ∈ range (gn 0), gc 0 k * Real.exp (-ga 0 k * ‖x i - x j‖ ^ 2) + …
  simp only [sum_comm (t:=range (gn 0))]
  --> ⊢ 2 * ∑ y ∈ range (gn 0), ∑ x_1, ∑ x_2 ∈ range 13, gc 0 y / nk 0 y * ∑ m ∈ range 4, sd y x_2 m * ov (2 * ga 0 y) (sb y x_2 m) (‖x x_1 - nu x_2‖ ^ 2) ≤ ∑ y ∈ range (gn 0), ∑ x_1, ∑ x_2, gc 0 y * Real.exp (-ga 0 y * ‖x x_1 - x x_2‖ ^ 2) + …
  rw [mul_sum,← sum_add_distrib]
  --> ⊢ ∑ i ∈ range (gn 0), 2 * ∑ x_1, ∑ x_2 ∈ range 13, gc 0 i / nk 0 i * ∑ m ∈ range 4, sd i x_2 m * ov (2 * ga 0 i) (sb i x_2 m) (‖x x_1 - nu x_2‖ ^ 2) ≤ ∑ x_1 ∈ range (gn 0), (∑ x_2, ∑ x_3, gc 0 x_1 * Real.exp (-ga 0 x_1 * ‖x x_2 - x x_3‖ ^ 2) + gc 0 x_1 / nk 0 x_1 * JJ x_1)
  refine sum_le_sum fun k m => ?_
  --> k : ℕ;  m : k ∈ range (gn 0)
  --> ⊢ 2 * ∑ x_1, ∑ x_2 ∈ range 13, gc 0 k / nk 0 k * ∑ m ∈ range 4, sd k x_2 m * ov (2 * ga 0 k) (sb k x_2 m) (‖x x_1 - nu x_2‖ ^ 2) ≤ ∑ x_1, ∑ x_2, gc 0 k * Real.exp (-ga 0 k * ‖x x_1 - x x_2‖ ^ 2) + gc 0 k / nk 0 k * JJ k
  obtain ⟨p,c⟩ := F.1 0 (by simp) k (mem_range.1 m)
  --> p : 0 < ga 0 k;  c : 0 ≤ gc 0 k
  have s {A j} (a : A ∈ range 13) (b : j ∈ range 4) := (F.2.1 k (mem_range.1 m) A (mem_range.1 a) j (mem_range.1 b)).1
  --> s : ∀ {A j : ℕ}, A ∈ range 13 → j ∈ range 4 → 0 < sb k A j
  have h1 := HI.sum univ fun i _ => HI.sum univ fun j _ => gker p (x i) (x j)
  --> h1 : HI (fun x_1 => ∑ i, ∑ i_1, gg (2 * ga 0 k) (x i) x_1 * gg (2 * ga 0 k) (x i_1) x_1) (∑ i, ∑ i_1, ov (2 * ga 0 k) (2 * ga 0 k) 0 * gg (ga 0 k) (x i_1) (x i))
  have h2 := HI.sum univ fun i _ => HI.sum _ fun A a => HI.sum _ fun j b => ((gov (mul_pos two_pos p) (s a b) (x i) (nu A)).mul (sd k A j)).cg (fun _ => mul_left_comm ..) rfl
  --> h2 : HI (fun x_1 => ∑ i, ∑ i_1 ∈ range 13, ∑ i_2 ∈ range 4, gg (2 * ga 0 k) (x i) x_1 * (sd k i_1 i_2 * gg (sb k i_1 i_2) (nu i_1) x_1)) (∑ i, ∑ i_1 ∈ range 13, ∑ i_2 ∈ range 4, sd k i_1 i_2 * ov (2 * ga 0 k) (sb k i_1 i_2) (‖x i - nu i_1‖ ^ 2))
  have h3 := HI.sum _ fun A a => HI.sum _ fun j b => HI.sum _ fun B a' => HI.sum _ fun n b' => ((gov (s a b) (s a' b') (nu A) (nu B)).mul (sd k A j*sd k B n)).cg (fun _ => mul_mul_mul_comm ..) rfl
  --> h3 : HI (fun x => ∑ i ∈ range 13, ∑ i_1 ∈ range 4, ∑ i_2 ∈ range 13, ∑ i_3 ∈ range 4, sd k i i_1 * gg (sb k i i_1) (nu i) x * (sd k i_2 i_3 * gg (sb k i_2 i_3) (nu i_2) x)) (∑ i ∈ range 13, ∑ i_1 ∈ range 4, ∑ i_2 ∈ range 13, ∑ i_3 ∈ range 4, sd k i i_1 * sd k i_2 i_3 * ov (sb k i i_1) (sb k i_2 i_3) (‖nu i - nu i_2‖ ^ 2))
  have := (h2.mul 2).le (h1.add h3) fun z => by
    --> z : Space
    --> ⊢ 2 * ∑ i, ∑ i_1 ∈ range 13, ∑ i_2 ∈ range 4, gg (2 * ga 0 k) (x i) z * (sd k i_1 i_2 * gg (sb k i_1 i_2) (nu i_1) z) ≤ ∑ i, ∑ i_1, gg (2 * ga 0 k) (x i) z * gg (2 * ga 0 k) (x i_1) z + ∑ i ∈ range 13, ∑ i_1 ∈ range 4, ∑ i_2 ∈ range 13, ∑ i_3 ∈ range 4, sd k i i_1 * gg (sb k i i_1) (nu i) z * (sd k i_2 i_3 * gg (sb k i_2 i_3) (nu i_2) z)
    simp only [← mul_sum]; simp only [← sum_mul]
    --> ⊢ 2 * ((∑ i, gg (2 * ga 0 k) (x i) z) * ∑ i ∈ range 13, ∑ i_1 ∈ range 4, …) ≤ (∑ i, gg (2 * ga 0 k) (x i) z) * ∑ i, gg (2 * ga 0 k) (x i) z + (∑ i ∈ range 13, ∑ i_1 ∈ range 4, sd k i i_1 * gg (sb k i i_1) (nu i) z) * ∑ i ∈ range 13, ∑ i_1 ∈ range 4, sd k i i_1 * gg (sb k i i_1) (nu i) z
    exact (fun a b : ℝ => (by nlinarith [sq_nonneg (a-b)] : 2*(a*b) ≤ a*a+b*b)) _ _
  --> this : 2 * ∑ i, ∑ i_1 ∈ range 13, ∑ i_2 ∈ range 4, sd k i_1 i_2 * ov (2 * ga 0 k) (sb k i_1 i_2) (‖x i - nu i_1‖ ^ 2) ≤ ∑ i, ∑ i_1, ov (2 * ga 0 k) (2 * ga 0 k) 0 * gg (ga 0 k) (x i_1) (x i) + ∑ i ∈ range 13, ∑ i_1 ∈ range 4, ∑ i_2 ∈ range 13, ∑ i_3 ∈ range 4, sd k i i_1 * sd k i_2 i_3 * ov (sb k i i_1) (sb k i_2 i_3) (‖nu i - nu i_2‖ ^ 2)
  simp only [← nud,← mul_sum,gg] at this ⊢
  --> this : … ≤ ov (2 * ga 0 k) (2 * ga 0 k) 0 * ∑ i, ∑ i_1, Real.exp (-ga 0 k * ‖x i - x i_1‖ ^ 2) + ∑ x ∈ range 13, ∑ x_1 ∈ range 4, ∑ x_2 ∈ range 13, ∑ x_3 ∈ range 4, sd k x x_1 * sd k x_2 x_3 * ov (sb k x x_1) (sb k x_2 x_3) (dd x x_2)
  --> ⊢ 2 * (gc 0 k / nk 0 k * ∑ i, ∑ i_1 ∈ range 13, ∑ m ∈ range 4, sd k i_1 m * ov (2 * ga 0 k) (sb k i_1 m) (‖x i - nu i_1‖ ^ 2)) ≤ gc 0 k * ∑ i, ∑ i_1, Real.exp (-ga 0 k * ‖x i - x i_1‖ ^ 2) + gc 0 k / nk 0 k * JJ k
  rw [← JJ,← nk] at this
  --> this : … ≤ nk 0 k * … + JJ k
  have n : 0<nk 0 k := ovp p
  have e := mul_le_mul_of_nonneg_left this (div_nonneg c n.le)
  --> e : gc 0 k / nk 0 k * (2 * ∑ i, ∑ i_1 ∈ range 13, ∑ i_2 ∈ range 4, sd k i_1 i_2 * ov (2 * ga 0 k) (sb k i_1 i_2) (‖x i - nu i_1‖ ^ 2)) ≤ gc 0 k / nk 0 k * (nk 0 k * ∑ i, ∑ i_1, Real.exp (-ga 0 k * ‖x i - x i_1‖ ^ 2) + JJ k)
  rw [mul_add,← mul_assoc _ (nk 0 k),div_mul_cancel₀ _ n.ne'] at e
  --> e : … ≤ gc 0 k * … + gc 0 k / nk 0 k * JJ k
  linarith only [e]
omit F in
lemma aep : ∀ᵐ x : Cf, ∀ i j, j≠i → x i-x j≠0 := ae_all_iff.2 fun i => ae_all_iff.2 fun j => eventually_imp_distrib_left.2 fun n => (rel2 n).z
lemma lower {ψ} (s : Sy.IsState ψ) : low ≤ Sy.energy ψ := by
  have h : Test ψ := ⟨s.1,s.2.1⟩
  choose a H l using fun i => hardy h (range 13) prof (fun A => rel1 i (nu A))
  --> a : Fin 44 → ℝ
  --> H : ∀ (i : Fin 44), HI (fun x => (∑ k, (∑ A ∈ range 13, YY (Pf A) (Qf A) 0 k (x i - nu A) - (∑ A ∈ range 13, XX (Pf A) 0 k (x i - nu A)) ^ 2)) * ψ x ^ 2) (a i)
  --> l : ∀ (i : Fin 44), a i ≤ ∫ (x : Cf), Ki ψ i x
  have := (HI.mul ⟨h.i2,s.2.2.2⟩ low).ae ((ener h).add ((HI.sum univ fun i _ => H i).mul (1/2))) (by
    --> ⊢ ∀ᵐ (x : Cf), low * ψ x ^ 2 ≤ Sy.potential x * ψ x ^ 2 + 1 / 2 * ∑ i, (∑ k, (∑ A ∈ range 13, YY (Pf A) (Qf A) 0 k (x i - nu A) - (∑ A ∈ range 13, XX (Pf A) 0 k (x i - nu A)) ^ 2)) * ψ x ^ 2
    filter_upwards [aep,ae_all_iff.2 fun i => ae_all_iff.2 fun A => (rel1 i (nu A)).z] with x p q
    --> x : Cf;  p : ∀ (i j : Fin 44), j ≠ i → x i - x j ≠ 0;  q : ∀ (i : Fin 44) (i_1 : ℕ), x i - nu i_1 ≠ 0
    rw [← sum_mul,← mul_assoc,← add_mul]
    --> ⊢ low * ψ x ^ 2 ≤ (Sy.potential x + 1 / 2 * ∑ i, ∑ k, …) * ψ x ^ 2
    refine mul_le_mul_of_nonneg_right ?_ (sq_nonneg _)
    --> ⊢ low ≤ Sy.potential x + …
    have a := sum_le_sum (s:=univ) fun i _ => oneb F (q i)
    --> H : ∀ (i : Fin 44), HI … (a✝ i);  l : ∀ (i : Fin 44), a✝ i ≤ ∫ (x : Cf), Ki ψ i x
    --> a : ∑ i, (∑ A ∈ range 13, ZZ A * vv ‖x i - nu A‖ - ∑ A ∈ range 13, UU A ‖x i - nu A‖ - 1 / 2 * ∑ k, (∑ A ∈ range 13, YY (Pf A) (Qf A) 0 k (x i - nu A) - (∑ A ∈ range 13, XX (Pf A) 0 k (x i - nu A)) ^ 2)) ≤ ∑ i, (ee + 13e-4)
    rw [sum_sub_distrib,sum_sub_distrib,← mul_sum,sum_const,card_fin,nsmul_eq_mul,Nat.cast_ofNat] at a
    --> a : ∑ x_1, ∑ A ∈ range 13, ZZ A * vv ‖x x_1 - nu A‖ - ∑ x_1, ∑ A ∈ range 13, UU A ‖x x_1 - nu A‖ - 1 / 2 * ∑ i, … ≤ 44 * (ee + 13e-4)
    have b := ons F x
    --> b : 2 * ∑ i, ∑ A ∈ range 13, UU A ‖x i - nu A‖ ≤ ∑ i, ∑ j, Gs 0 ‖x i - x j‖ + ∑ k ∈ range (gn 0), gc 0 k / nk 0 k * JJ k
    rw [tri _ fun i j => by rw [norm_sub_rev]] at b
    --> b : … ≤ 2 * ∑ i, ∑ j < i, Gs 0 ‖x i - x j‖ + ∑ i, Gs 0 ‖x i - x i‖ + …
    simp only [sub_self,norm_zero,sum_const,card_fin,nsmul_eq_mul,Nat.cast_ofNat] at b
    --> b : … ≤ 2 * ∑ i, ∑ j < i, Gs 0 ‖x i - x j‖ + 44 * Gs 0 0 + …
    have c := sum_le_sum (s:=univ) fun i _ => sum_le_sum (s:=Iio i) fun j m => Gl F two_pos (norm_pos_iff.2 (p i j (mem_Iio.1 m).ne))
    --> c : ∑ i, ∑ i_1 < i, Gs 0 ‖x i - x i_1‖ ≤ ∑ i, ∑ i_1 < i, (vv ‖x i - x i_1‖ + 1e-4)
    simp only [sum_add_distrib,tric] at c
    --> c : ∑ i, ∑ i_1 < i, Gs 0 ‖x i - x i_1‖ ≤ ∑ x_1, ∑ x_2 < x_1, vv ‖x x_1 - x x_2‖ + 946 * 1e-4
    rw [pote,sum_sub_distrib,low]
    --> ⊢ rep - 44 * (ee + 13e-4) - 968e-4 - (∑ k ∈ range (gn 0), gc 0 k / nk 0 k * JJ k) / 2 - 22 * Gs 0 0 ≤ rep + (∑ x_1, ∑ j < x_1, vv ‖x x_1 - x j‖ - ∑ x_1, ∑ A ∈ range 13, ZZ A * vv ‖x x_1 - nu A‖) + …
    linarith only [a,b,c])
  --> this : low * 1 ≤ (Sy.energy ψ - 1 / 2 * ∑ i, ∫ (x : Cf), Ki ψ i x) + 1 / 2 * ∑ i, a i
  linarith [sum_le_sum (s:=univ) fun i _ => l i]
end
def Vs (x : Cf) := (rep+0.2904)+(∑ i, ∑ j ∈ Iio i, Gs 2 ‖x i-x j‖)-∑ i, ∑ A ∈ range 13, ZZ A*Gs 1 ‖x i-nu A‖
def Es (ψ : Cf → ℝ) (x : Cf) := 0.5022*(∑ i, Ki ψ i x)+Vs x*ψ x^2
lemma Vsc : Continuous Vs := by unfold Vs Gs; /-> ⊢ Continuous fun x => rep + 0.2904 + ∑ i, ∑ j < i, ∑ k ∈ range (gn 2), gc 2 k * Real.exp (-ga 2 k * ‖x i - x j‖ ^ 2) - ∑ i, ∑ A ∈ range 13, ZZ A * ∑ k ∈ range (gn 1), gc 1 k * Real.exp (-ga 1 k * ‖x i - nu A‖ ^ 2) -/ fun_prop
lemma smoothup (F : Facts) {ψ} (h : Test ψ) : Sy.energy ψ ≤ ∫ x, Es ψ x := by
  have kp (i) : 0 ≤ ∫ x, Ki ψ i x := integral_nonneg fun x => sum_nonneg fun _ _ => sq_nonneg _
  have this (i j) (m : j ∈ Iio i) : ∃ a, HI (fun x => (vv ‖x i-x j‖-(Gs 2 ‖x i-x j‖+0.0001))*ψ x^2) a ∧ a ≤ 0.00005*∫ x, Ki ψ i x := by
    have r := rel2 (mem_Iio.1 m).ne
    --> r : Rel' i fun x => x i - x j
    obtain ⟨a,H,l⟩ := hardy h {0} (P:=fun _ s => 10000*max (1-100000000*s) 0^2) (Q:=fun _ s => 10000*(2*100000000*max (1-100000000*s) 0)) (fun _ => ⟨fun s => ((hinge _ s).const_mul _).congr_deriv (by ring),by fun_prop⟩) (fun _ => r)
    --> a : ℝ
    --> H : HI (fun x => (∑ k, (∑ A ∈ {0}, YY (fun s => 10000 * max (1 - 100000000 * s) 0 ^ 2) (fun s => 10000 * (2 * 100000000 * max (1 - 100000000 * s) 0)) 0 k (x i - x j) - (∑ A ∈ {0}, XX (fun s => 10000 * max (1 - 100000000 * s) 0 ^ 2) 0 k (x i - x j)) ^ 2)) * ψ x ^ 2) a
    --> l : a ≤ ∫ (x : Cf), Ki ψ i x
    have I : Integrable fun x => (vv ‖x i-x j‖-(Gs 2 ‖x i-x j‖+0.0001))*ψ x^2 := by
      simp only [sub_mul]; /-> ⊢ Integrable (fun x => vv ‖x i - x j‖ * ψ x ^ 2 - (Gs 2 ‖x i - x j‖ + 1e-4) * ψ x ^ 2) volume -/ exact (coul' h r (by fun_prop)).sub (h.iv (by unfold Gs; /-> ⊢ Continuous fun x => ∑ k ∈ range (gn 2), gc 2 k * Real.exp (-ga 2 k * ‖x i - x j‖ ^ 2) + 1e-4 -/ fun_prop))
    refine ⟨_,hi I,((hi I).ae (H.mul 0.00005) (r.z.mono fun x z => ?_)).trans (by linarith)⟩
    --> x : Cf;  z : x i - x j ≠ 0
    --> ⊢ … ≤ 5e-5 * ((∑ k, (∑ A ∈ {0}, YY (fun s => 10000 * max (1 - 100000000 * s) 0 ^ 2) (fun s => 10000 * (2 * 100000000 * max (1 - 100000000 * s) 0)) 0 k (x i - x j) - (∑ A ∈ {0}, XX (fun s => 10000 * max (1 - 100000000 * s) 0 ^ 2) 0 k (x i - x j)) ^ 2)) * ψ x ^ 2)
    simp only [sum_singleton]
    --> ⊢ … ≤ 5e-5 * ((∑ x_1, (YY … … 0 x_1 (x i - x j) - XX … 0 x_1 (x i - x j) ^ 2)) * ψ x ^ 2)
    rw [sumXY _ _ z,← mul_assoc (0.00005:ℝ)]
    --> ⊢ … ≤ 5e-5 * (2 * (10000 * max (1 - 100000000 * ‖x i - x j‖ ^ 2) 0 ^ 2 / ‖x i - x j‖) - 2 * ‖x i - x j‖ * (10000 * (2 * 100000000 * max (1 - 100000000 * ‖x i - x j‖ ^ 2) 0)) - (10000 * max (1 - 100000000 * ‖x i - x j‖ ^ 2) 0 ^ 2) ^ 2) * ψ x ^ 2
    refine mul_le_mul_of_nonneg_right ?_ (sq_nonneg _)
    --> ⊢ vv ‖x i - x j‖ - (Gs 2 ‖x i - x j‖ + 1e-4) ≤ …
    have p := norm_pos_iff.2 z
    --> p : 0 < ‖x i - x j‖
    generalize ‖x i-x j‖=t at p
    --> t : ℝ;  p : 0 < t
    --> ⊢ vv t - (Gs 2 t + 1e-4) ≤ 5e-5 * (2 * (10000 * max (1 - 100000000 * t ^ 2) 0 ^ 2 / t) - 2 * t * (10000 * (2 * 100000000 * max (1 - 100000000 * t ^ 2) 0)) - (10000 * max (1 - 100000000 * t ^ 2) 0 ^ 2) ^ 2)
    rcases le_or_gt t 0.0001 with u|u
    --> u : t ≤ 1e-4
    · have g := F.2.2.2.2.2.2.1.2.1.trans (Ga F (by simp) p.le u)
      --> g : 50000 ≤ Gs 2 t
      have w : 0 ≤ 1-100000000*t^2 := by nlinarith only [p,u]
      rw [max_eq_left w]
      --> ⊢ vv t - (Gs 2 t + 1e-4) ≤ 5e-5 * (2 * (10000 * (1 - 100000000 * t ^ 2) ^ 2 / t) - 2 * t * (10000 * (2 * 100000000 * (1 - 100000000 * t ^ 2))) - (10000 * (1 - 100000000 * t ^ 2) ^ 2) ^ 2)
      have v : vv t ≤ 1/t := div_le_div_of_nonneg_right (Real.exp_le_one_iff.2 (by linarith)) p.le
      have e : 10000*(1-100000000*t^2)^2/t=10000*(1/t-200000000*t+100000000^2*t^3) := by field_simp; /-> ⊢ (1 - 100000000 * t ^ 2) ^ 2 = 1 - t ^ 2 * 200000000 + 100000000 ^ 2 * t ^ 4 -/ ring
      rw [e]
      --> ⊢ vv t - (Gs 2 t + 1e-4) ≤ 5e-5 * (2 * (10000 * (1 / t - 200000000 * t + 100000000 ^ 2 * t ^ 3)) - … - …)
      linarith [pow_le_one₀ (n:=4) w (by nlinarith only [p]),pow_pos p 3]
    --> u : 1e-4 < t
    · rw [max_eq_right (by nlinarith only [u])]; /-> ⊢ vv t - (Gs 2 t + 1e-4) ≤ 5e-5 * (2 * (10000 * 0 ^ 2 / t) - 2 * t * (10000 * (2 * 100000000 * 0)) - (10000 * 0 ^ 2) ^ 2) -/ simpa using Gu F u
  choose! a H l using this
  --> a : Fin 44 → Fin 44 → ℝ
  --> H : ∀ (i j : Fin 44), j ∈ Iio i → HI (fun x => (vv ‖x i - x j‖ - (Gs 2 ‖x i - x j‖ + 1e-4)) * ψ x ^ 2) (a i j)
  --> l : ∀ (i j : Fin 44), j ∈ Iio i → a i j ≤ 5e-5 * ∫ (x : Cf), Ki ψ i x
  have I := hi (h.iv Vsc)
  --> I : HI (fun x => Vs x * ψ x ^ 2) (∫ (x : Cf), Vs x * ψ x ^ 2)
  unfold Es
  --> ⊢ Sy.energy ψ ≤ ∫ (x : Cf), 0.5022 * ∑ i, Ki ψ i x + Vs x * ψ x ^ 2
  rw [(((HI.sum univ fun i _ => hi (h.ik i)).mul 0.5022).add I).2]
  --> ⊢ Sy.energy ψ ≤ (0.5022 * ∑ i, ∫ (x : Cf), Ki ψ i x) + ∫ (x : Cf), Vs x * ψ x ^ 2
  have b := (ener h).ae (I.add (HI.sum univ fun i _ => HI.sum _ (H i))) (by
    --> ⊢ ∀ᵐ (x : Fin 44 → Space), Sy.potential x * ψ x ^ 2 ≤ Vs x * ψ x ^ 2 + ∑ i, ∑ i_1 < i, (vv ‖x i - x i_1‖ - (Gs 2 ‖x i - x i_1‖ + 1e-4)) * ψ x ^ 2
    filter_upwards [ae_all_iff.2 fun i => ae_all_iff.2 fun A => (rel1 i (nu A)).z] with x q
    --> x : Fin 44 → Space;  q : ∀ (i : Fin 44) (i_1 : ℕ), x i - nu i_1 ≠ 0
    simp only [← sum_mul,← add_mul]
    --> ⊢ Sy.potential x * ψ x ^ 2 ≤ (Vs x + ∑ i, ∑ i_1 < i, (vv ‖x i - x i_1‖ - (Gs 2 ‖x i - x i_1‖ + 1e-4))) * ψ x ^ 2
    refine mul_le_mul_of_nonneg_right ?_ (sq_nonneg _)
    --> ⊢ Sy.potential x ≤ Vs x + ∑ i, ∑ i_1 < i, (vv ‖x i - x i_1‖ - (Gs 2 ‖x i - x i_1‖ + 1e-4))
    have c := sum_le_sum (s:=univ) fun i _ => sum_le_sum (s:=range 13) fun A _ => mul_le_mul_of_nonneg_left (Gl F one_lt_two (norm_pos_iff.2 (q i A))) (show 0 ≤ ZZ A from Nat.cast_nonneg _)
    --> c : ∑ i, ∑ i_1 ∈ range 13, ZZ i_1 * Gs 1 ‖x i - nu i_1‖ ≤ ∑ i, ∑ i_1 ∈ range 13, ZZ i_1 * (vv ‖x i - nu i_1‖ + 1e-4)
    have z : ∑ A ∈ range 13, ZZ A=44 := by simp only [sum_range_succ]; /-> ⊢ ∑ A ∈ range 0, ZZ A + ZZ 0 + ZZ 1 + ZZ 2 + ZZ 3 + ZZ 4 + ZZ 5 + ZZ 6 + ZZ 7 + ZZ 8 + ZZ 9 + ZZ 10 + ZZ 11 + ZZ 12 = 44 -/ norm_num [ZZ]
    simp only [mul_add,sum_add_distrib,← sum_mul,z,sum_const,card_fin,nsmul_eq_mul,Nat.cast_ofNat] at c
    --> c : … ≤ ∑ x_1, ∑ x_2 ∈ range 13, ZZ x_2 * vv ‖x x_1 - nu x_2‖ + 44 * 44 * 1e-4
    simp only [pote,Vs,sum_sub_distrib,sum_add_distrib,tric]
    --> ⊢ rep + (∑ x_1, ∑ j < x_1, vv ‖x x_1 - x j‖ - ∑ x_1, ∑ A ∈ range 13, ZZ A * vv ‖x x_1 - nu A‖) ≤ rep + 0.2904 + ∑ i, ∑ j < i, Gs 2 ‖x i - x j‖ - ∑ i, ∑ A ∈ range 13, ZZ A * Gs 1 ‖x i - nu A‖ + (∑ x_1, ∑ x_2 < x_1, vv ‖x x_1 - x x_2‖ - (∑ x_1, ∑ x_2 < x_1, Gs 2 ‖x x_1 - x x_2‖ + 946 * 1e-4))
    linarith only [c])
  --> b : Sy.energy ψ - 1 / 2 * ∑ i, ∫ (x : Cf), Ki ψ i x ≤ (∫ (x : Cf), Vs x * ψ x ^ 2) + ∑ i, ∑ i_1 < i, a i i_1
  have c : ∑ i, ∑ j ∈ Iio i, a i j ≤ ∑ i, 0.0022*∫ x, Ki ψ i x := sum_le_sum fun i _ => (sum_le_sum (l i)).trans (by
    --> i : Fin 44;  x✝ : i ∈ univ  ⊢ ∑ i_1 < i, 5e-5 * ∫ (x : Cf), Ki ψ i x ≤ 22e-4 * ∫ (x : Cf), Ki ψ i x
    rw [sum_const,Fin.card_Iio,nsmul_eq_mul]
    --> ⊢ ↑↑i * (5e-5 * ∫ (x : Cf), Ki ψ i x) ≤ 22e-4 * ∫ (x : Cf), Ki ψ i x
    have : (i.val:ℝ) ≤ 44 := by exact_mod_cast i.2.le
    nlinarith only [this,kp i])
  rw [← mul_sum] at c
  --> c : ∑ i, ∑ j < i, a i j ≤ 22e-4 * ∑ i, ∫ (x : Cf), Ki ψ i x
  linarith
lemma varia (F : Facts) {ψ} (h : Test ψ) (p : Pauli 22 ψ) (n : 0<∫ x, ψ x^2) : ∃ φ, Sy.IsState φ ∧ Sy.energy φ ≤ (∫ x, Es ψ x)/∫ x, ψ x^2 := by
  obtain ⟨c,e⟩ : ∃ c : ℝ, c^2=(∫ x, ψ x^2)⁻¹ := ⟨_,Real.sq_sqrt (inv_pos.2 n).le⟩
  have t : Test fun x => c*ψ x := ⟨contDiff_const.mul h.s,h.c.mul_left⟩
  refine ⟨_,⟨t.s,t.c,fun i j a b x => by simp only [p i j a b x,mul_neg],by simp only [mul_pow,integral_const_mul,e,inv_mul_cancel₀ n.ne']⟩,(smoothup F t).trans_eq ?_⟩
  --> ⊢ ∫ (x : Cf), Es (fun x => c * ψ x) x = (∫ (x : Cf), Es ψ x) / ∫ (x : Cf), ψ x ^ 2
  rw [div_eq_inv_mul,← e,← integral_const_mul]
  --> ⊢ ∫ (x : Cf), Es (fun x => c * ψ x) x = ∫ (a : Cf), c ^ 2 * Es ψ a
  congr 1; ext x
  --> x : Cf  ⊢ Es (fun x => c * ψ x) x = c ^ 2 * Es ψ x
  simp only [Es,Ki,Dv,fderiv_const_mul (h.s.differentiable (by simp) x),ContinuousLinearMap.smul_apply,smul_eq_mul,mul_pow,← mul_sum]; /-> ⊢ 0.5022 * (c ^ 2 * ∑ i, ∑ i_1, (fderiv ℝ ψ x) (Pi.single i (ek i_1)) ^ 2) + Vs x * (c ^ 2 * ψ x ^ 2) = c ^ 2 * (0.5022 * ∑ i, ∑ k, (fderiv ℝ ψ x) (Pi.single i (ek k)) ^ 2 + Vs x * ψ x ^ 2) -/ ring
lemma bump : ∃ χ, Test χ ∧ χ 0=1 ∧ ∀ (σ : Equiv.Perm (Fin 44)) x, χ (x ∘ σ)=χ x := by
  let b : ContDiffBump (0:Space) := ⟨1,2,one_pos,one_lt_two⟩
  refine ⟨fun x => ∏ i, b (x i),⟨contDiff_prod fun i _ => b.contDiff.comp (by fun_prop),?_⟩,prod_eq_one fun _ _ => b.one_of_mem_closedBall (by simp [b]),fun σ x => σ.prod_comp univ (fun i => b (x i)) (by simp)⟩
  --> ⊢ HasCompactSupport fun x => ∏ i, ↑b (x i)
  refine HasCompactSupport.intro (isCompact_univ_pi fun _ => b.hasCompactSupport) fun x n => ?_
  --> x : Cf;  n : x ∉ Set.univ.pi fun x => tsupport ↑b  ⊢ ∏ i, ↑b (x i) = 0
  by_contra z
  --> z : ¬∏ i, ↑b (x i) = 0  ⊢ False
  exact n fun i _ => subset_tsupport _ (prod_ne_zero_iff.1 z i (mem_univ _))
lemma cutoff (F : Facts) {ψ : Cf → ℝ} (s : ContDiff ℝ (⊤:ℕ∞) ψ) (p : Pauli 22 ψ) {N E U} (n : HI (fun x => ψ x^2) N) (np : 0<N)
    (k : ∀ i k, Integrable fun x => Dv ψ i k x^2) (v : Integrable fun x => Vs x*ψ x^2) (e : HI (Es ψ) (N*E)) (u : E<U) : ∃ φ, Sy.IsState φ ∧ Sy.energy φ<U := by
  obtain ⟨χ,h,o,sy⟩ := bump
  --> χ : Cf → ℝ;  h : Test χ;  o : χ 0 = 1
  --> sy : ∀ (σ : Equiv.Perm (Fin 44)) (x : Fin 44 → Space), χ (x ∘ ⇑σ) = χ x
  let f := fun n x => χ (ep n•x)*ψ x
  have T (n) : Test (f n) := ⟨(h.s.comp (by fun_prop)).mul s,(h.c.comp_smul (epp n).ne').mul_right⟩
  have d (n i k x) : Dv (f n) i k x=χ (ep n•x)*Dv ψ i k x+ψ x*(ep n*Dv χ i k (ep n•x)) := by
    have : HasFDerivAt (f n) _ x := ((h.s.differentiable (by simp) _).hasFDerivAt.comp x ((hasFDerivAt_id (𝕜:=ℝ) x).const_smul (ep n))).mul (s.differentiable (by simp) x).hasFDerivAt
    --> this : HasFDerivAt (f n) ((χ ∘ (ep n • id)) x • fderiv ℝ ψ x + ψ x • fderiv ℝ χ ((ep n • id) x) ∘SL (ep n • ContinuousLinearMap.id ℝ Cf)) x
    rw [Dv,this.fderiv]; /-> ⊢ ((χ ∘ (ep n • id)) x • fderiv ℝ ψ x + ψ x • fderiv ℝ χ ((ep n • id) x) ∘SL (ep n • ContinuousLinearMap.id ℝ Cf)) (Pi.single i (ek k)) = … -/ simp [Dv]
  have L {a b g : Cf → ℝ} (ca : Continuous a) (cb : Continuous b) (c : HasCompactSupport a) (I : Integrable g) : ∃ w : ℕ → ℝ, (∀ n, HI (fun x => a (ep n•x)*b (ep n•x)*g x) (w n)) ∧ Tendsto w atTop (𝓝 (a 0*b 0*∫ x, g x)) := by
    obtain ⟨C,B⟩ := (ca.mul cb).bounded_above_of_compact_support c.mul_right
    --> C : ℝ;  B : ∀ (x : Cf), ‖(a * b) x‖ ≤ C
    have J (n) : Integrable fun x => a (ep n•x)*b (ep n•x)*g x := I.bdd_mul (Continuous.aestronglyMeasurable (by fun_prop)) (.of_forall fun x => B _)
    refine ⟨_,fun n => hi (J n),?_⟩
    --> ⊢ Tendsto (fun n => ∫ (x : Cf), a (ep n • x) * b (ep n • x) * g x) atTop (𝓝 (a 0 * b 0 * ∫ (x : Cf), g x))
    rw [← integral_const_mul]
    --> ⊢ Tendsto (fun n => ∫ (x : Cf), a (ep n • x) * b (ep n • x) * g x) atTop (𝓝 (∫ (a_1 : Cf), a 0 * b 0 * g a_1))
    refine tendsto_integral_of_dominated_convergence _ (fun n => (J n).1) (I.norm.const_mul C) (fun n => .of_forall fun x => ?_) (.of_forall fun x => ?_)
    --> n : ℕ;  x : Cf  ⊢ ‖a (ep n • x) * b (ep n • x) * g x‖ ≤ C * ‖g x‖
    · rw [norm_mul]; /-> ⊢ ‖a (ep n • x) * b (ep n • x)‖ * ‖g x‖ ≤ C * ‖g x‖ -/ exact mul_le_mul_of_nonneg_right (B _) (norm_nonneg _)
    --> x : Cf  ⊢ Tendsto (fun n => a (ep n • x) * b (ep n • x) * g x) atTop (𝓝 (a 0 * b 0 * g x))
    · have : Tendsto (fun n => ep n•x) atTop (𝓝 0) := by simpa using ept.smul_const x
      exact (((ca.mul cb).tendsto 0).comp this).mul_const _
  have c := h.s.continuous
  --> c : Continuous χ
  have K (i j) : Tendsto (fun n => ∫ x, Dv (f n) i j x^2) atTop (𝓝 (∫ x, Dv ψ i j x^2)) := by
    have cd : Continuous (Dv ψ i j) := (s.continuous_fderiv (by simp)).clm_apply continuous_const
    have I : Integrable fun x => ψ x*Dv ψ i j x := ((memLp_two_iff_integrable_sq s.continuous.aestronglyMeasurable).2 n.1).integrable_mul ((memLp_two_iff_integrable_sq cd.aestronglyMeasurable).2 (k i j))
    obtain ⟨w1,a1,b1⟩ := L c c h.c (k i j)
    --> w1 : ℕ → ℝ;  a1 : ∀ (n : ℕ), HI (fun x => χ (ep n • x) * χ (ep n • x) * Dv ψ i j x ^ 2) (w1 n)
    --> b1 : Tendsto w1 atTop (𝓝 (χ 0 * χ 0 * ∫ (x : Cf), Dv ψ i j x ^ 2))
    obtain ⟨w2,a2,b2⟩ := L c (h.dc i j) h.c I
    --> w2 : ℕ → ℝ
    --> a2 : ∀ (n : ℕ), HI (fun x => χ (ep n • x) * Dv χ i j (ep n • x) * (ψ x * Dv ψ i j x)) (w2 n)
    --> b2 : Tendsto w2 atTop (𝓝 (χ 0 * Dv χ i j 0 * ∫ (x : Cf), ψ x * Dv ψ i j x))
    obtain ⟨w3,a3,b3⟩ := L (h.dc i j) (h.dc i j) (h.c.fderiv_apply ℝ _) n.1
    --> w3 : ℕ → ℝ;  a3 : ∀ (n : ℕ), HI (fun x => Dv χ i j (ep n • x) * Dv χ i j (ep n • x) * ψ x ^ 2) (w3 n)
    --> b3 : Tendsto w3 atTop (𝓝 (Dv χ i j 0 * Dv χ i j 0 * ∫ (x : Cf), ψ x ^ 2))
    have this (n) := ((((a1 n).add ((a2 n).mul (2*ep n))).add ((a3 n).mul (ep n^2))).cg (g:=fun x => Dv (f n) i j x^2) (fun x => by rw [d]; ring) rfl).2
    --> this : ∀ (n : ℕ), ∫ (x : Cf), (fun x => Dv (f n) i j x ^ 2) x = w1 n + 2 * ep n * w2 n + ep n ^ 2 * w3 n
    simpa [this,o] using (b1.add ((ept.const_mul 2).mul b2)).add ((ept.pow 2).mul b3)
  obtain ⟨w1,a1,b1⟩ := L c c h.c n.1
  --> w1 : ℕ → ℝ;  a1 : ∀ (n : ℕ), HI (fun x => χ (ep n • x) * χ (ep n • x) * ψ x ^ 2) (w1 n)
  --> b1 : Tendsto w1 atTop (𝓝 (χ 0 * χ 0 * ∫ (x : Cf), ψ x ^ 2))
  obtain ⟨w2,a2,b2⟩ := L c c h.c v
  --> w2 : ℕ → ℝ;  a2 : ∀ (n : ℕ), HI (fun x => χ (ep n • x) * χ (ep n • x) * (Vs x * ψ x ^ 2)) (w2 n)
  --> b2 : Tendsto w2 atTop (𝓝 (χ 0 * χ 0 * ∫ (x : Cf), Vs x * ψ x ^ 2))
  simp only [o,one_mul,n.2] at b1 b2
  --> b1 : Tendsto w1 atTop (𝓝 N);  b2 : Tendsto w2 atTop (𝓝 (∫ (x : Cf), Vs x * ψ x ^ 2))
  have e1 (n) := ((a1 n).cg (g:=fun x => f n x^2) (fun x => by simp only [f]; ring) rfl).2
  --> e1 : ∀ (n : ℕ), ∫ (x : Cf), (fun x => f n x ^ 2) x = w1 n
  have e2 (n) := (a2 n).cg (g:=fun x => Vs x*f n x^2) (fun x => by simp only [f]; ring) rfl
  --> e2 : ∀ (n : ℕ), HI (fun x => Vs x * f n x ^ 2) (w2 n)
  have S {φ w} (k : ∀ i k, Integrable fun x => Dv φ i k x^2) (v : HI (fun x => Vs x*φ x^2) w) : ∫ x, Es φ x=0.5022*(∑ i, ∑ j, ∫ x, Dv φ i j x^2)+w := (((HI.sum univ fun i _ => HI.sum univ fun j _ => hi (k i j)).mul _).add v).2
  have t := ((tendsto_finset_sum univ fun i _ => tendsto_finset_sum univ fun j _ => K i j).const_mul 0.5022).add b2
  --> t : Tendsto (fun x => (0.5022 * ∑ c, ∑ c_1, ∫ (x_1 : Cf), Dv (f x) c c_1 x_1 ^ 2) + w2 x) atTop (𝓝 ((0.5022 * ∑ c, ∑ c_1, ∫ (x : Cf), Dv ψ c c_1 x ^ 2) + ∫ (x : Cf), Vs x * ψ x ^ 2))
  rw [← S k (hi v),e.2] at t
  --> t : Tendsto (fun x => (0.5022 * ∑ c, ∑ c_1, ∫ (x_1 : Cf), Dv (f x) c c_1 x_1 ^ 2) + w2 x) atTop (𝓝 (N * E))
  obtain ⟨m,x,y⟩ := ((b1.eventually_const_lt np).and ((t.div b1 np.ne').eventually_lt_const (u:=U) (by rwa [mul_div_cancel_left₀ _ np.ne']))).exists
  --> m : ℕ;  x : 0 < w1 m
  --> y : ((fun x => (0.5022 * ∑ c, ∑ c_1, ∫ (x_1 : Cf), Dv (f x) c c_1 x_1 ^ 2) + w2 x) / w1) m < U
  obtain ⟨φ,a,b⟩ := varia F (T m) (fun i j a b x => by
    --> i j : Fin 44;  a : i ≠ j;  b : ↑i < 22 ↔ ↑j < 22;  x : Fin 44 → Space
    --> ⊢ f m (x ∘ ⇑(Equiv.swap i j)) = -f m x
    simp only [f,p i j a b x,mul_neg]; rw [← sy (Equiv.swap i j) (ep m•x)]; rfl) (by rwa [e1])
  --> φ : (Fin 44 → Space) → ℝ;  a : Sy.IsState φ
  --> b : Sy.energy φ ≤ (∫ (x : Cf), Es (f m) x) / ∫ (x : Cf), f m x ^ 2
  rw [e1,S (T m).idv (e2 m)] at b
  --> b : Sy.energy φ ≤ ((0.5022 * ∑ i, ∑ j, ∫ (x : Cf), Dv (f m) i j x ^ 2) + w2 m) / w1 m
  exact ⟨φ,a,b.trans_lt y⟩
end
noncomputable section
abbrev Pm := Equiv.Perm (Fin 44)
@[irreducible] def HH : Finset Pm := (Set.toFinite {σ : Pm | ∀ i, (σ i).val<22 ↔ i.val<22}).toFinset
lemma mH {σ} : σ ∈ HH ↔ ∀ i, (σ i).val<22 ↔ i.val<22 := by unfold HH; /-> ⊢ σ ∈ HH._proof_1.toFinset ↔ ∀ (i : Fin 44), ↑(σ i) < 22 ↔ ↑i < 22 -/ exact Set.Finite.mem_toFinset _
def sg (σ : Pm) : ℝ := ((Equiv.Perm.sign σ : ℤ):ℝ)
lemma sg2 (σ) : sg σ*sg σ=1 := by unfold sg; rcases Int.units_eq_one_or (Equiv.Perm.sign σ) with h|h <;> simp [h]
lemma sgs (σ) {i j} (n : i≠j) : sg (σ*Equiv.swap i j)= -sg σ := by simp [sg,n]
lemma swH {σ} (h : σ ∈ HH) (i j) : σ*Equiv.swap i j ∈ HH ↔ (i.val<22 ↔ j.val<22) := by
  simp only [mH,Equiv.Perm.mul_apply,mH.1 h]
  --> ⊢ (∀ (i_1 : Fin 44), ↑((Equiv.swap i j) i_1) < 22 ↔ ↑i_1 < 22) ↔ (↑i < 22 ↔ ↑j < 22)
  refine ⟨fun h => by simpa using h j,fun h k => ?_⟩
  --> h : ↑i < 22 ↔ ↑j < 22;  k : Fin 44  ⊢ ↑((Equiv.swap i j) k) < 22 ↔ ↑k < 22
  rw [Equiv.swap_apply_def]; /-> ⊢ ↑(if k = i then j else if k = j then i else k) < 22 ↔ ↑k < 22 -/ split_ifs <;> simp_all
lemma agree {σ τ : Pm} {i j} (h : ∀ k, k≠i → k≠j → σ k=τ k) : τ=σ ∨ τ=σ*Equiv.swap i j := by
  obtain ⟨a,p⟩ := σ.surjective (τ i)
  --> a : Fin 44;  p : σ a = τ i
  obtain ⟨b,q⟩ := σ.surjective (τ j)
  --> b : Fin 44;  q : σ b = τ j
  have t : ∀ a b, τ a=τ b → a=b := fun _ _ h => τ.injective h
  have x : a=i ∨ a=j := by grind
  have y : b=i ∨ b=j := by grind
  rcases x with x|x
  --> x : a = i
  · left; refine Equiv.ext fun k => ?_; /-> k : Fin 44  ⊢ τ k = σ k -/ grind
  --> x : a = j
  · right; refine Equiv.ext fun k => ?_; rw [Equiv.Perm.mul_apply,Equiv.swap_apply_def]; /-> k : Fin 44  ⊢ τ k = σ (if k = i then j else if k = j then i else k) -/ grind
abbrev Orb := Fin 44 → Space → ℝ
def Orth (φ : Orb) := ∀ a b, (a.val<22 ↔ b.val<22) → HI (fun y => φ a y*φ b y) (if a=b then 1 else 0)
def Sl (φ : Orb) (x : Cf) := ∑ σ ∈ HH, sg σ*∏ k, φ (σ k) (x k)
def Sm (φ u : Orb) (i : Fin 44) (x : Cf) := ∑ σ ∈ HH, sg σ*(u (σ i) (x i)*∏ k ∈ {i}ᶜ, φ (σ k) (x k))
lemma slm (φ i) : Sm φ φ i=Sl φ := by
  ext x; refine sum_congr rfl fun σ _ => ?_
  --> x : Cf;  σ : Pm;  x✝ : σ ∈ HH
  --> ⊢ sg σ * (φ (σ i) (x i) * ∏ k ∈ {i}ᶜ, φ (σ k) (x k)) = sg σ * ∏ k, φ (σ k) (x k)
  rw [← prod_mul_prod_compl {i},prod_singleton]
section
variable {φ : Orb} (o : Orth φ)
include o
lemma part {σ τ} (a : σ ∈ HH) (b : τ ∈ HH) (s : Finset (Fin 44)) {f : Orb} {w : Fin 44 → ℝ} (h : ∀ k, HI (f k) (w k)) :
    HI (fun x : Cf => (∏ k ∈ s, f k (x k))*∏ k ∈ sᶜ, (φ (σ k) (x k)*φ (τ k) (x k))) (if ∀ k ∈ sᶜ, σ k=τ k then ∏ k ∈ s, w k else 0) := by
  have P {f : Orb} {w : Fin 44 → ℝ} (h : ∀ k, HI (f k) (w k)) : HI (fun x : Cf => ∏ k, f k (x k)) (∏ k, w k) :=
    ⟨Integrable.fintype_prod fun k => (h k).1,by rw [integral_fintype_prod_volume_eq_prod]; /-> h✝ : ∀ (k : Fin 44), HI (f✝ k) (w✝ k)  ⊢ ∏ i, ∫ (x : Space), f i x = ∏ k, w k -/ exact prod_congr rfl fun k _ => (h k).2⟩
  have Q (f g : Fin 44 → ℝ) : ∏ k, (if k ∈ s then f k else g k)=(∏ k ∈ s, f k)*∏ k ∈ sᶜ, g k := by
    rw [prod_ite]; /-> ⊢ (∏ x with x ∈ s, f x) * ∏ x with x ∉ s, g x = (∏ k ∈ s, f k) * ∏ k ∈ sᶜ, g k -/ congr 2 <;> ext <;> simp
  refine (P (f:=fun k y => if k ∈ s then f k y else φ (σ k) y*φ (τ k) y) (w:=fun k => if k ∈ s then w k else if σ k=τ k then 1 else 0) fun k => ?_).cg (fun x => Q _ _) ?_
  --> k : Fin 44
  --> ⊢ HI (fun y => if k ∈ s then f k y else φ (σ k) y * φ (τ k) y) (if k ∈ s then w k else if σ k = τ k then 1 else 0)
  · by_cases m : k ∈ s <;> simp only [m,if_true,if_false]
    --> m : k ∈ s  ⊢ HI (fun y => f k y) (w k)
    exacts [h k,o _ _ ((mH.1 a k).trans (mH.1 b k).symm)]
  --> ⊢ (∏ k, if k ∈ s then w k else if σ k = τ k then 1 else 0) = if ∀ k ∈ sᶜ, σ k = τ k then ∏ k ∈ s, w k else 0
  · rw [Q,prod_boole]; /-> ⊢ ((∏ k ∈ s, w k) * if ∀ i ∈ sᶜ, σ i = τ i then 1 else 0) = if ∀ k ∈ sᶜ, σ k = τ k then ∏ k ∈ s, w k else 0 -/ split_ifs <;> simp
lemma one (i) {u : Orb} {m : Space → ℝ} {M : Fin 44 → Fin 44 → ℝ} (h : ∀ a b, HI (fun y => m y*(u a y*u b y)) (M a b)) :
    HI (fun x : Cf => m (x i)*Sm φ u i x^2) (∑ σ ∈ HH, M (σ i) (σ i)) := by
  refine (HI.sum HH fun σ a => HI.sum HH fun τ b => (part o a b {i} fun k => h (σ k) (τ k)).mul (sg σ*sg τ)).cg (fun x => ?_) (sum_congr rfl fun σ a => ?_)
  --> x : Cf
  --> ⊢ ∑ i_1 ∈ HH, ∑ i_2 ∈ HH, sg i_1 * sg i_2 * ((∏ k ∈ {i}, m (x k) * (u (i_1 k) (x k) * u (i_2 k) (x k))) * ∏ k ∈ {i}ᶜ, φ (i_1 k) (x k) * φ (i_2 k) (x k)) = m (x i) * Sm φ u i x ^ 2
  · rw [Sm,sq,sum_mul_sum]; simp only [mul_sum,prod_singleton,prod_mul_distrib]
    --> ⊢ ∑ x_1 ∈ HH, ∑ x_2 ∈ HH, sg x_1 * sg x_2 * (m (x i) * (u (x_1 i) (x i) * u (x_2 i) (x i)) * ((∏ x_3 ∈ {i}ᶜ, φ (x_1 x_3) (x x_3)) * ∏ x_3 ∈ {i}ᶜ, φ (x_2 x_3) (x x_3))) = ∑ x_1 ∈ HH, ∑ i_1 ∈ HH, m (x i) * (sg x_1 * (u (x_1 i) (x i) * ∏ k ∈ {i}ᶜ, φ (x_1 k) (x k)) * (sg i_1 * (u (i_1 i) (x i) * ∏ k ∈ {i}ᶜ, φ (i_1 k) (x k))))
    exact sum_congr rfl fun _ _ => sum_congr rfl fun _ _ => by ring
  --> σ : Pm;  a : σ ∈ HH
  --> ⊢ (∑ i_1 ∈ HH, sg σ * sg i_1 * if ∀ k ∈ {i}ᶜ, σ k = i_1 k then ∏ k ∈ {i}, M (σ k) (i_1 k) else 0) = M (σ i) (σ i)
  · rw [sum_eq_single_of_mem σ a]
    --> ⊢ (sg σ * sg σ * if ∀ k ∈ {i}ᶜ, σ k = σ k then ∏ k ∈ {i}, M (σ k) (σ k) else 0) = M (σ i) (σ i)
    · simp [sg2]
    --> ⊢ ∀ b ∈ HH, b ≠ σ → (sg σ * sg b * if ∀ k ∈ {i}ᶜ, σ k = b k then ∏ k ∈ {i}, M (σ k) (b k) else 0) = 0
    intro τ _ n
    --> τ : Pm;  a✝ : τ ∈ HH;  n : τ ≠ σ
    --> ⊢ (sg σ * sg τ * if ∀ k ∈ {i}ᶜ, σ k = τ k then ∏ k ∈ {i}, M (σ k) (τ k) else 0) = 0
    rw [if_neg,mul_zero]
    --> ⊢ ¬∀ k ∈ {i}ᶜ, σ k = τ k
    intro e
    --> e : ∀ k ∈ {i}ᶜ, σ k = τ k  ⊢ False
    rcases agree (i:=i) (j:=i) fun k p _ => e k (by simpa using p) with z|z
    --> z : τ = σ
    · exact n z
    --> z : τ = σ * Equiv.swap i i
    · exact n (by rw [z,Equiv.swap_self]; /-> ⊢ σ * Equiv.refl (Fin 44) = σ -/ rfl)
lemma two {i j} (n : i≠j) {m : Space → ℝ} {M : Fin 44 → Fin 44 → ℝ} (h : ∀ a b, HI (fun y => m y*(φ a y*φ b y)) (M a b)) :
    HI (fun x : Cf => m (x i)*m (x j)*Sl φ x^2) (∑ σ ∈ HH, (M (σ i) (σ i)*M (σ j) (σ j)-if ((σ i).val<22 ↔ (σ j).val<22) then M (σ i) (σ j)*M (σ j) (σ i) else 0)) := by
  refine (HI.sum HH fun σ a => HI.sum HH fun τ b => (part o a b {i,j} fun k => h (σ k) (τ k)).mul (sg σ*sg τ)).cg (fun x => ?_) (sum_congr rfl fun σ a => ?_)
  --> x : Cf
  --> ⊢ ∑ i_1 ∈ HH, ∑ i_2 ∈ HH, sg i_1 * sg i_2 * ((∏ k ∈ {i, j}, m (x k) * (φ (i_1 k) (x k) * φ (i_2 k) (x k))) * ∏ k ∈ {i, j}ᶜ, φ (i_1 k) (x k) * φ (i_2 k) (x k)) = m (x i) * m (x j) * Sl φ x ^ 2
  · rw [Sl,sq,sum_mul_sum]; simp only [mul_sum,← prod_mul_prod_compl {i,j},prod_pair n,prod_mul_distrib]
    exact sum_congr rfl fun _ _ => sum_congr rfl fun _ _ => by ring
  --> σ : Pm;  a : σ ∈ HH
  --> ⊢ (∑ i_1 ∈ HH, sg σ * sg i_1 * if ∀ k ∈ {i, j}ᶜ, σ k = i_1 k then ∏ k ∈ {i, j}, M (σ k) (i_1 k) else 0) = M (σ i) (σ i) * M (σ j) (σ j) - …
  have ne : σ*Equiv.swap i j≠σ := by simpa using n
  trans ∑ τ ∈ HH, ((if τ=σ then M (σ i) (σ i)*M (σ j) (σ j) else 0)-if τ=σ*Equiv.swap i j then M (σ i) (σ j)*M (σ j) (σ i) else 0)
  --> ⊢ … = ∑ τ ∈ HH, ((if τ = σ then M (σ i) (σ i) * M (σ j) (σ j) else 0) - if τ = σ * Equiv.swap i j then M (σ i) (σ j) * M (σ j) (σ i) else 0)
  · refine sum_congr rfl fun τ _ => ?_
    --> τ : Pm;  x✝ : τ ∈ HH
    --> ⊢ (sg σ * sg τ * if ∀ k ∈ {i, j}ᶜ, σ k = τ k then ∏ k ∈ {i, j}, M (σ k) (τ k) else 0) = … - …
    rw [prod_pair n]
    --> ⊢ (sg σ * sg τ * if ∀ k ∈ {i, j}ᶜ, σ k = τ k then M (σ i) (τ i) * M (σ j) (τ j) else 0) = …
    by_cases p : τ=σ
    --> p : τ = σ
    · rw [p,if_neg ne.symm]; /-> ⊢ (sg σ * sg σ * if ∀ k ∈ {i, j}ᶜ, σ k = σ k then M (σ i) (σ i) * M (σ j) (σ j) else 0) = (if σ = σ then M (σ i) (σ i) * M (σ j) (σ j) else 0) - 0 -/ simp [sg2]
    --> p : ¬τ = σ
    by_cases q : τ=σ*Equiv.swap i j
    --> q : τ = σ * Equiv.swap i j
    · rw [if_neg p,if_pos q,q,sgs _ n,if_pos]
      --> ⊢ sg σ * -sg σ * (M (σ i) ((σ * Equiv.swap i j) i) * M (σ j) ((σ * Equiv.swap i j) j)) = 0 - M (σ i) (σ j) * M (σ j) (σ i)
      · simp [sg2]
      --> ⊢ ∀ k ∈ {i, j}ᶜ, σ k = (σ * Equiv.swap i j) k
      · simp +contextual [Equiv.swap_apply_def]
    --> q : ¬τ = σ * Equiv.swap i j
    rw [if_neg p,if_neg q,if_neg]
    --> ⊢ sg σ * sg τ * 0 = 0 - 0
    · simp
    --> ⊢ ¬∀ k ∈ {i, j}ᶜ, σ k = τ k
    exact fun e => (agree fun k (x : k≠i) (y : k≠j) => e k (by simp [x,y])).elim p q
  --> ⊢ ∑ τ ∈ HH, ((if τ = σ then M (σ i) (σ i) * M (σ j) (σ j) else 0) - if τ = σ * Equiv.swap i j then M (σ i) (σ j) * M (σ j) (σ i) else 0) = …
  · simp only [sum_sub_distrib,sum_ite_eq',a,if_true,swH a,mH.1 a]
end
def NH : ℝ := HH.card
lemma NHp : 0<NH := Nat.cast_pos.2 (card_pos.2 ⟨1,mH.2 fun _ => Iff.rfl⟩)
lemma av1 (f : Fin 44 → ℝ) : ∑ i, ∑ σ ∈ HH, f (σ i)=NH*∑ i, f i := by
  rw [sum_comm]; /-> ⊢ ∑ y ∈ HH, ∑ x, f (y x) = NH * ∑ i, f i -/ simp only [Equiv.sum_comp,sum_const,nsmul_eq_mul,NH]
lemma av2 (f : Fin 44 → Fin 44 → ℝ) (s : ∀ i j, f i j=f j i) (z : ∀ i, f i i=0) : ∑ i, ∑ j ∈ Iio i, ∑ σ ∈ HH, f (σ i) (σ j)=NH/2*∑ i, ∑ j, f i j := by
  have := tri (fun i j => ∑ σ ∈ HH, f (σ i) (σ j)) fun _ _ => sum_congr rfl fun _ _ => s _ _
  --> this : ∑ i, ∑ j, ∑ σ ∈ HH, f (σ i) (σ j) = 2 * ∑ i, ∑ j < i, ∑ σ ∈ HH, f (σ i) (σ j) + ∑ i, ∑ σ ∈ HH, f (σ i) (σ i)
  have e (i) : ∑ j, ∑ σ ∈ HH, f (σ i) (σ j)=∑ σ ∈ HH, ∑ j, f (σ i) j := by rw [sum_comm]; /-> ⊢ ∑ y ∈ HH, ∑ x, f (y i) (y x) = ∑ σ ∈ HH, ∑ j, f (σ i) j -/ simp only [Equiv.sum_comp]
  simp only [z,sum_const_zero,e] at this
  --> this : ∑ x, ∑ σ ∈ HH, ∑ j, f (σ x) j = 2 * ∑ i, ∑ j < i, ∑ σ ∈ HH, f (σ i) (σ j) + 0
  linarith [av1 fun i => ∑ j, f i j]
lemma spin (f : ℕ → ℝ) : ∑ a : Fin 44, f (a.val%22)=2*∑ a ∈ range 22, f a := by
  rw [← sum_range (fun a => f (a%22))]; simp only [sum_range_succ]; norm_num; ring
lemma spin2 (p : Prop) [Decidable p] (f : ℕ → ℝ) : ∑ a : Fin 44, (if (p ↔ a.val<22) then f (a.val%22) else 0)=∑ a ∈ range 22, f a := by
  rw [← sum_range (fun a => if (p ↔ a<22) then f (a%22) else 0)]; simp only [sum_range_succ]; by_cases h : p <;> simp [h]
lemma pauli (φ) : Pauli 22 (Sl φ) := by
  intro i j n e x
  --> i j : Fin 44;  n : i ≠ j;  e : ↑i < 22 ↔ ↑j < 22;  x : Fin 44 → Space
  --> ⊢ Sl φ (x ∘ ⇑(Equiv.swap i j)) = -Sl φ x
  rw [Sl,Sl,← sum_neg_distrib]
  --> ⊢ ∑ σ ∈ HH, sg σ * ∏ k, φ (σ k) ((x ∘ ⇑(Equiv.swap i j)) k) = ∑ x_1 ∈ HH, -(sg x_1 * ∏ k, φ (x_1 k) (x k))
  refine sum_nbij' (·*Equiv.swap i j) (·*Equiv.swap i j) (fun σ a => (swH a i j).2 e) (fun σ a => (swH a i j).2 e) (by simp) (by simp) fun σ _ => ?_
  --> σ : Pm;  x✝ : σ ∈ HH  ⊢ … = -(sg (σ * Equiv.swap i j) * ∏ k, φ ((σ * Equiv.swap i j) k) (x k))
  rw [sgs _ n,← Equiv.prod_comp (Equiv.swap i j)]; /-> ⊢ sg σ * ∏ i_1, φ (σ ((Equiv.swap i j) i_1)) ((x ∘ ⇑(Equiv.swap i j)) ((Equiv.swap i j) i_1)) = -(-sg σ * …) -/ simp
lemma sld {φ u : Orb} (s : ContDiff ℝ (⊤:ℕ∞) (Sl φ)) (i k) (d : ∀ a y, HasDerivAt (fun t : ℝ => φ a (y+t•ek k)) (u a y) 0) (x) : Dv (Sl φ) i k x=Sm φ u i x := by
  refine ((s.differentiable (by simp) x).hasFDerivAt.hasLineDerivAt _).unique ?_
  --> ⊢ HasLineDerivAt ℝ (Sl φ) (Sm φ u i x) x (Pi.single i (ek k))
  rw [← slm φ i]
  --> ⊢ HasLineDerivAt ℝ (Sm φ φ i) (Sm φ u i x) x (Pi.single i (ek k))
  refine HasDerivAt.fun_sum fun σ _ => HasDerivAt.const_mul _ ?_
  --> σ : Pm;  x✝ : σ ∈ HH
  --> ⊢ HasDerivAt (fun t => φ (σ i) ((x + t • Pi.single i (ek k)) i) * ∏ k_1 ∈ {i}ᶜ, φ (σ k_1) ((x + t • Pi.single i (ek k)) k_1)) (u (σ i) (x i) * ∏ k ∈ {i}ᶜ, φ (σ k) (x k)) 0
  refine ((d _ _).mul_const _).congr_of_eventuallyEq (.of_forall fun t => congrArg₂ (·*·) (by simp) (prod_congr rfl fun j m => ?_))
  --> t : ℝ;  j : Fin 44;  m : j ∈ {i}ᶜ  ⊢ φ (σ j) ((x + t • Pi.single i (ek k)) j) = φ (σ j) (x j)
  have : j≠i := by simpa using m
  simp [this]
def Bf (M : ℕ → ℕ → ℝ) (c d : ℕ → ℝ) := ∑ p ∈ range nb, ∑ q ∈ range nb, c p*d q*M p q
def lc (g : ℕ → Space → ℝ) : Orb := fun a y => ∑ p ∈ range nb, CN (a.val%22) p*g p y
def Mat (m : Space → ℝ) (g : ℕ → Space → ℝ) (M : ℕ → ℕ → ℝ) := ∀ p ∈ range nb, ∀ q ∈ range nb, HI (fun y => m y*(g p y*g q y)) (M p q)
lemma Mat.o {m g M} (h : Mat m g M) (a b : Fin 44) : HI (fun y => m y*(lc g a y*lc g b y)) (Bf M (CN (a.val%22)) (CN (b.val%22))) :=
  (HI.sum _ fun p x => HI.sum _ fun q y => (h p x q y).mul (CN (a.val%22) p*CN (b.val%22) q)).cg (fun y => by
    --> ⊢ ∑ i ∈ range nb, ∑ i_1 ∈ range nb, CN (↑a % 22) i * CN (↑b % 22) i_1 * (m y * (g i y * g i_1 y)) = m y * (lc g a y * lc g b y)
    rw [lc,lc,sum_mul_sum]; simp only [mul_sum]; exact sum_congr rfl fun _ _ => sum_congr rfl fun _ _ => by ring) rfl
lemma trD (M) : ∑ a ∈ range 22, Bf M (CN a) (CN a)=∑ p ∈ range nb, ∑ q ∈ range nb, DD p q*M p q := by
  simp only [Bf,DD,sum_mul,sum_comm (s:=range 22) (t:=range nb)]
lemma one' {φ m g M} (o : Orth φ) (h : Mat m g M) : HI (fun x : Cf => ∑ i, m (x i)*Sm φ (lc g) i x^2) (NH*(2*∑ p ∈ range nb, ∑ q ∈ range nb, DD p q*M p q)) :=
  (HI.sum univ fun i _ => one o i h.o).cg (fun _ => rfl) (by rw [← trD,← spin,← av1])
lemma two' {m g M} (o : Orth (lc g)) (h : Mat m g M) : HI (fun x : Cf => ∑ i, ∑ j ∈ Iio i, m (x i)*m (x j)*Sl (lc g) x^2) (NH/2*∑ p ∈ range nb, ∑ q ∈ range nb, ∑ s ∈ range nb, ∑ t ∈ range nb, (4*DD p q*DD s t-2*DD p t*DD q s)*(M p q*M s t)) := by
  refine (HI.sum univ fun i _ => HI.sum _ fun j n => two o (mem_Iio.1 n).ne' h.o).cg (fun _ => rfl) ?_
  --> ⊢ ∑ i, ∑ i_1 < i, ∑ σ ∈ HH, (Bf M (CN (↑(σ i) % 22)) (CN (↑(σ i) % 22)) * Bf M (CN (↑(σ i_1) % 22)) (CN (↑(σ i_1) % 22)) - if ↑(σ i) < 22 ↔ ↑(σ i_1) < 22 then Bf M (CN (↑(σ i) % 22)) (CN (↑(σ i_1) % 22)) * Bf M (CN (↑(σ i_1) % 22)) (CN (↑(σ i) % 22)) else 0) = NH / 2 * …
  let B := fun a b => Bf M (CN a) (CN b)
  refine (av2 (fun a b => B (a.val%22) (a.val%22)*B (b.val%22) (b.val%22)-if (a.val<22 ↔ b.val<22) then B (a.val%22) (b.val%22)*B (b.val%22) (a.val%22) else 0) (fun a b => by simp only [mul_comm,Iff.comm]) (by simp)).trans (congrArg _ ?_)
  --> ⊢ ∑ i, ∑ j, (B (↑i % 22) (↑i % 22) * B (↑j % 22) (↑j % 22) - if ↑i < 22 ↔ ↑j < 22 then B (↑i % 22) (↑j % 22) * B (↑j % 22) (↑i % 22) else 0) = …
  have e (a : Fin 44) := spin2 (a.val<22) fun b => B (a.val%22) b*B b (a.val%22)
  --> e : ∀ (a : Fin 44), (∑ a_1, if ↑a < 22 ↔ ↑a_1 < 22 then B (↑a % 22) (↑a_1 % 22) * B (↑a_1 % 22) (↑a % 22) else 0) = ∑ a_1 ∈ range 22, B (↑a % 22) a_1 * B a_1 (↑a % 22)
  simp only [sum_sub_distrib,e,← sum_mul_sum]
  --> ⊢ (∑ i, B (↑i % 22) (↑i % 22)) * ∑ i, B (↑i % 22) (↑i % 22) - ∑ x, ∑ a ∈ range 22, B (↑x % 22) a * B a (↑x % 22) = …
  rw [spin (fun a => B a a),spin fun a => ∑ b ∈ range 22, B a b*B b a]
  --> ⊢ (2 * ∑ a ∈ range 22, B a a) * (2 * ∑ a ∈ range 22, B a a) - 2 * ∑ a ∈ range 22, ∑ b ∈ range 22, B a b * B b a = …
  have x : ∑ a ∈ range 22, ∑ b ∈ range 22, B a b*B b a=∑ p ∈ range nb, ∑ q ∈ range nb, ∑ s ∈ range nb, ∑ t ∈ range nb, DD p t*DD q s*(M p q*M s t) := by
    simp only [B,Bf,DD,sum_mul]; simp only [mul_sum,sum_mul]; simp only [sum_comm (s:=range 22) (t:=range nb)]
    --> ⊢ ∑ x ∈ range nb, ∑ x_1 ∈ range nb, ∑ x_2 ∈ range nb, ∑ y ∈ range nb, ∑ x_3 ∈ range 22, ∑ x_4 ∈ range 22, CN x_3 x * CN x_4 x_1 * M x x_1 * (CN x_4 x_2 * CN x_3 y * M x_2 y) = ∑ x ∈ range nb, ∑ x_1 ∈ range nb, ∑ x_2 ∈ range nb, ∑ x_3 ∈ range nb, ∑ x_4 ∈ range 22, ∑ i ∈ range 22, CN x_4 x * CN x_4 x_3 * (CN i x_1 * CN i x_2) * (M x x_1 * M x_2 x_3)
    iterate 6 refine sum_congr rfl fun _ _ => ?_
    --> x✝¹¹ : ℕ;  x✝¹⁰ : x✝¹¹ ∈ range nb;  x✝⁹ : ℕ;  x✝⁸ : x✝⁹ ∈ range nb;  x✝⁷ : ℕ;  x✝⁶ : x✝⁷ ∈ range nb
    --> x✝⁵ : ℕ;  x✝⁴ : x✝⁵ ∈ range nb;  x✝³ : ℕ;  x✝² : x✝³ ∈ range 22;  x✝¹ : ℕ;  x✝ : x✝¹ ∈ range 22
    --> ⊢ CN x✝³ x✝¹¹ * CN x✝¹ x✝⁹ * M x✝¹¹ x✝⁹ * (CN x✝¹ x✝⁷ * CN x✝³ x✝⁵ * M x✝⁷ x✝⁵) = CN x✝³ x✝¹¹ * CN x✝³ x✝⁵ * (CN x✝¹ x✝⁹ * CN x✝¹ x✝⁷) * (M x✝¹¹ x✝⁹ * M x✝⁷ x✝⁵)
    ring
  rw [x,trD,mul_mul_mul_comm]; simp only [sum_mul]; simp only [mul_sum,← sum_sub_distrib]
  --> ⊢ ∑ x ∈ range nb, ∑ x_1 ∈ range nb, ∑ x_2 ∈ range nb, ∑ x_3 ∈ range nb, (2 * 2 * (DD x x_1 * M x x_1 * (DD x_2 x_3 * M x_2 x_3)) - 2 * (DD x x_3 * DD x_1 x_2 * (M x x_1 * M x_2 x_3))) = …
  iterate 4 refine sum_congr rfl fun _ _ => ?_
  --> x✝⁷ : ℕ;  x✝⁶ : x✝⁷ ∈ range nb;  x✝⁵ : ℕ;  x✝⁴ : x✝⁵ ∈ range nb;  x✝³ : ℕ;  x✝² : x✝³ ∈ range nb
  --> x✝¹ : ℕ;  x✝ : x✝¹ ∈ range nb
  --> ⊢ 2 * 2 * (DD x✝⁷ x✝⁵ * M x✝⁷ x✝⁵ * (DD x✝³ x✝¹ * M x✝³ x✝¹)) - 2 * (DD x✝⁷ x✝¹ * DD x✝⁵ x✝³ * (M x✝⁷ x✝⁵ * M x✝³ x✝¹)) = (4 * DD x✝⁷ x✝⁵ * DD x✝³ x✝¹ - 2 * DD x✝⁷ x✝¹ * DD x✝⁵ x✝³) * (M x✝⁷ x✝⁵ * M x✝³ x✝¹)
  ring
def cv (p : ℕ) : Space := !₂[ce p 0,ce p 1,ce p 2]
def gb (p : ℕ) := gg (al p) (cv p)
def pv (p q : ℕ) := mid (al p) (al q) (cv p) (cv q)
lemma cvk (p k) : cv p k=ce p k.val := by fin_cases k <;> rfl
lemma pvk (p q k) : pv p q k=PP p q k.val := by simp [pv,mid,cvk,PP]; /-> ⊢ (al p + al q)⁻¹ * (al p * ce p ↑k) + (al p + al q)⁻¹ * (al q * ce q ↑k) = (al p * ce p ↑k + al q * ce q ↑k) / (al p + al q) -/ ring
def db (k : Fin 3) (p : ℕ) (y : Space) := -2*al p*(y k-ce p k)*gb p y
lemma gd (a c y k) : HasDerivAt (fun t : ℝ => gg a c (y+t•ek k)) (-2*a*(y k-c k)*gg a c y) 0 := by
  refine ((((((hasDerivAt_id' (0:ℝ)).smul_const (ek k)).const_add y).sub_const c).norm_sq.const_mul (-a)).exp).congr_deriv ?_
  simp [gg,ek,EuclideanSpace.inner_single_right]; ring
lemma mom {a} (p : 0<a) (c : Space) (k) (u v : ℝ) : HI (fun y : Space => (y k-u)*(y k-v)*gg a c y) ((1/(2*a)+(c k-u)*(c k-v))*√(Real.pi/a)^3) := …  -- left out, as it's proved elsewhere
lemma half (n) (f : ℕ → ℕ → ℝ) : ∑ p ∈ range n, ∑ q ∈ range n, f p q=∑ p ∈ range n, ∑ q ∈ range (p+1), wt p q*(f p q+f q p) := by
  induction n with
  --> ⊢ ∑ p ∈ range 0, ∑ q ∈ range 0, f p q = ∑ p ∈ range 0, ∑ q ∈ range (p + 1), wt p q * (f p q + f q p)
  | zero => simp
  | succ n ih =>
    --> ih : ∑ p ∈ range n, ∑ q ∈ range n, f p q = ∑ p ∈ range n, ∑ q ∈ range (p + 1), wt p q * (f p q + f q p)
    --> ⊢ ∑ p ∈ range (n + 1), ∑ q ∈ range (n + 1), f p q = ∑ p ∈ range (n + 1), …
    conv_rhs => rw [sum_range_succ,← ih]
    --> ⊢ … = ∑ p ∈ range n, ∑ q ∈ range n, f p q + ∑ q ∈ range (n + 1), wt n q * (f n q + f q n)
    have : ∑ q ∈ range n, wt n q*(f n q+f q n)=∑ q ∈ range n, (f n q+f q n) := sum_congr rfl fun q m => by simp [wt,(mem_range.1 m).ne]
    simp only [sum_range_succ,sum_add_distrib,this]; simp only [wt,if_true]; /-> ⊢ ∑ x ∈ range n, ∑ q ∈ range n, f x q + ∑ q ∈ range n, f n q + (∑ x ∈ range n, f x n + f n n) = ∑ x ∈ range n, ∑ q ∈ range n, f x q + (∑ q ∈ range n, f n q + ∑ x ∈ range n, f x n + 0.5 * (f n n + f n n)) -/ ring
lemma bds (p q) : bd p q=bd q p := sum_congr rfl fun _ _ => by ring
lemma e2e (k) : ∑ p ∈ range nb, ∑ q ∈ range nb, ∑ s ∈ range nb, ∑ t ∈ range nb, (4*DD p q*DD s t-2*DD p t*DD q s)*ER k p q s t=E2 k := by
  have a (p q) : am k p q=am k q p := by simp only [am,KK,bds p q,add_comm (al p),mul_comm (al p)]
  have b (p q) : be k p q=be k q p := by simp only [be,add_comm (al p)]
  have c (p q j) : PP p q j=PP q p j := by unfold PP; /-> ⊢ (al p * ce p j + al q * ce q j) / (al p + al q) = (al q * ce q j + al p * ce p j) / (al q + al p) -/ ring
  have d (p q) : DD p q=DD q p := sum_congr rfl fun _ _ => mul_comm _ _
  rw [half,E2]
  --> ⊢ ∑ p ∈ range nb, ∑ q ∈ range (p + 1), wt p q * (… + ∑ s ∈ range nb, ∑ t ∈ range nb, (4 * DD q p * DD s t - 2 * DD q t * DD p s) * ER k q p s t) = ∑ p ∈ range nb, ∑ q ∈ range (p + 1), wt p q * ∑ s ∈ range nb, ∑ t ∈ range (s + 1), wt s t * (4 * (4 * DD p q * DD s t - DD p t * DD q s - DD p s * DD q t) * ER k p q s t)
  refine sum_congr rfl fun p _ => sum_congr rfl fun q _ => congrArg _ ?_
  --> p : ℕ;  x✝¹ : p ∈ range nb;  q : ℕ;  x✝ : q ∈ range (p + 1)
  --> ⊢ ∑ s ∈ range nb, ∑ t ∈ range nb, (4 * DD p q * DD s t - 2 * DD p t * DD q s) * ER k p q s t + ∑ s ∈ range nb, ∑ t ∈ range nb, (4 * DD q p * DD s t - 2 * DD q t * DD p s) * ER k q p s t = ∑ s ∈ range nb, ∑ t ∈ range (s + 1), wt s t * (4 * (4 * DD p q * DD s t - DD p t * DD q s - DD p s * DD q t) * ER k p q s t)
  simp only [← sum_add_distrib]; rw [half]
  --> ⊢ ∑ p_1 ∈ range nb, ∑ q_1 ∈ range (p_1 + 1), wt p_1 q_1 * ((4 * DD p q * DD p_1 q_1 - 2 * DD p q_1 * DD q p_1) * ER k p q p_1 q_1 + (4 * DD q p * DD p_1 q_1 - 2 * DD q q_1 * DD p p_1) * ER k q p p_1 q_1 + ((4 * DD p q * DD q_1 p_1 - 2 * DD p p_1 * DD q q_1) * ER k p q q_1 p_1 + (4 * DD q p * DD q_1 p_1 - 2 * DD q p_1 * DD p q_1) * ER k q p q_1 p_1)) = …
  refine sum_congr rfl fun s _ => sum_congr rfl fun t _ => ?_
  --> s : ℕ;  x✝¹ : s ∈ range nb;  t : ℕ;  x✝ : t ∈ range (s + 1)
  --> ⊢ wt s t * ((4 * DD p q * DD s t - 2 * DD p t * DD q s) * ER k p q s t + (4 * DD q p * DD s t - 2 * DD q t * DD p s) * ER k q p s t + ((4 * DD p q * DD t s - 2 * DD p s * DD q t) * ER k p q t s + (4 * DD q p * DD t s - 2 * DD q s * DD p t) * ER k q p t s)) = …
  simp only [ER,a q p,a t s,b q p,b t s,c q p,c t s,d q p,d t s]; ring
lemma Bs (c d) : Bf SS c d=Bf SS d c := by
  rw [Bf,sum_comm]; refine sum_congr rfl fun p _ => sum_congr rfl fun q _ => ?_
  --> p : ℕ;  x✝¹ : p ∈ range nb;  q : ℕ;  x✝ : q ∈ range nb  ⊢ c q * d p * SS q p = d p * c q * SS p q
  simp only [SS,ov,bds q p,add_comm (al q),mul_comm (al q),mul_comm (c q)]
lemma gram (N : ∀ i<22, 0<NN i) (i) : i<22 → ∀ j< i, Bf SS (CC i) (CC j)=0 := by
  induction i using Nat.strong_induction_on with
  | _ i ih =>
  --> ih : ∀ m < i, m < 22 → ∀ j < m, Bf SS (CC m) (CC j) = 0
  intro h j l
  --> h : i < 22;  j : ℕ;  l : j < i
  have e (p) : CC i p=c0 i p-∑ k ∈ range i, Bf SS (c0 i) (CC k)/NN k*CC k p := by
    have x (c k) : Bf SS c (CC k)=∑ t ∈ range 22, RR k t*Bf SS c (c0 t) := by
      simp only [Bf,CC,mul_sum,sum_mul,sum_comm (s:=range 22) (t:=range nb)]
      --> ⊢ ∑ x ∈ range nb, ∑ x_1 ∈ range nb, ∑ i ∈ range 22, c x * (RR k i * c0 i x_1) * SS x x_1 = ∑ x ∈ range nb, ∑ y ∈ range nb, ∑ x_1 ∈ range 22, RR k x_1 * (c x * c0 x_1 y * SS x y)
      iterate 3 refine sum_congr rfl fun _ _ => ?_
      --> x✝⁴ : x✝⁵ ∈ range nb;  x✝² : x✝³ ∈ range nb;  x✝ : x✝¹ ∈ range 22
      --> ⊢ c x✝⁵ * (RR k x✝¹ * c0 x✝¹ x✝³) * SS x✝⁵ x✝³ = RR k x✝¹ * (c x✝⁵ * c0 x✝¹ x✝³ * SS x✝⁵ x✝³)
      ring
    have y (k) : NN k=∑ s ∈ range 22, RR k s*Bf SS (c0 s) (CC k) := (x (CC k) k).trans (sum_congr rfl fun _ _ => by rw [Bs])
    have z (a) : RR i a=(if a=i then 1 else 0)-∑ k ∈ range i, Bf SS (c0 i) (CC k)/NN k*RR k a := by
      rw [RR]; simp only [y,x,Nat.cast_ite,Nat.cast_one,Nat.cast_zero]; /-> ⊢ (if a = i then 1 else 0) - ∑ j ∈ range i, ((∑ t ∈ range 22, RR j t * GG i t) / ∑ s ∈ range 22, RR j s * ∑ t ∈ range 22, RR j t * GG s t) * RR j a = (if a = i then 1 else 0) - ∑ x ∈ range i, ((∑ t ∈ range 22, RR x t * Bf SS (c0 i) (c0 t)) / ∑ x_1 ∈ range 22, RR x x_1 * ∑ t ∈ range 22, RR x t * Bf SS (c0 x_1) (c0 t)) * RR x a -/ rfl
    rw [CC]; simp only [z,sub_mul,sum_sub_distrib,sum_mul,ite_mul,one_mul,zero_mul,sum_ite_eq',mem_range,h,if_true]
    --> ⊢ c0 i p - ∑ x ∈ range 22, ∑ i_1 ∈ range i, Bf SS (c0 i) (CC i_1) / NN i_1 * RR i_1 x * c0 x p = …
    rw [sum_comm]; simp only [mul_assoc,← mul_sum]; /-> ⊢ c0 i p - ∑ x ∈ range i, Bf SS (c0 i) (CC x) / NN x * ∑ i ∈ range 22, RR x i * c0 i p = … -/ rfl
  have f (w : ℕ → ℝ) (d) : Bf SS (fun p => c0 i p-∑ k ∈ range i, w k*CC k p) d=Bf SS (c0 i) d-∑ k ∈ range i, w k*Bf SS (CC k) d := by
    simp only [Bf,sub_mul,sum_sub_distrib,sum_mul,mul_sum,mul_assoc,sum_comm (s:=range i) (t:=range nb)]
  rw [show CC i=_ from funext e,f,sum_eq_single_of_mem j (mem_range.2 l)]
  --> ⊢ Bf SS (c0 i) (CC j) - Bf SS (c0 i) (CC j) / NN j * Bf SS (CC j) (CC j) = 0
  · exact sub_eq_zero.2 (div_mul_cancel₀ _ (N j (by omega)).ne').symm
  --> ⊢ ∀ b ∈ range i, b ≠ j → Bf SS (c0 i) (CC b) / NN b * Bf SS (CC b) (CC j) = 0
  intro k m n
  --> k : ℕ;  m : k ∈ range i;  n : k ≠ j  ⊢ Bf SS (c0 i) (CC k) / NN k * Bf SS (CC k) (CC j) = 0
  rw [mem_range] at m
  --> m : k < i
  rcases n.lt_or_gt with n|n
  --> n : k < j
  · rw [Bs (CC k),ih j l (by omega) k n,mul_zero]
  --> n : j < k
  · rw [ih k m (by omega) j n,mul_zero]
section
variable (P : ∀ p ∈ range nb, 0<al p)
include P
lemma gbm {p q} (a : p ∈ range nb) (b : q ∈ range nb) (y) : gb p y*gb q y=KK p q*gg (al p+al q) (pv p q) y := by
  have : ‖cv p-cv q‖^2=bd p q := by simp only [nsq,bd,sum_range,PiLp.sub_apply,cvk]
  rw [gb,gb,gmul (P p a) (P q b),this]; /-> ⊢ Real.exp (-(al p * al q / (al p + al q)) * bd p q) * gg (al p + al q) (mid (al p) (al q) (cv p) (cv q)) y = … -/ rfl
lemma matS : Mat (fun _ => 1) gb SS := fun p a q b =>
  ((gint (add_pos (P p a) (P q b)) (pv p q)).mul (KK p q)).cg (fun y => by rw [gbm P a b,one_mul]) (mul_comm _ _)
lemma matG {e} (h : 0<e) (c) : Mat (gg e c) gb fun p q => KK p q*ov (al p+al q) e (‖pv p q-c‖^2) := fun p a q b =>
  ((gov (add_pos (P p a) (P q b)) h (pv p q) c).mul (KK p q)).cg (fun y => by rw [gbm P a b]; ring) rfl
lemma matT (k) : Mat (fun _ => 1) (db k) fun p q => TT p q k := fun p a q b =>
  ((mom (add_pos (P p a) (P q b)) (pv p q) k (ce p k) (ce q k)).mul (4*al p*al q*KK p q)).cg (fun y => by
    --> ⊢ 4 * al p * al q * KK p q * ((y.ofLp k - ce p ↑k) * (y.ofLp k - ce q ↑k) * gg (al p + al q) (pv p q) y) = (fun x => 1) y * (db k p y * db k q y)
    unfold db; linear_combination -4*al p*al q*(y k-ce p k)*(y k-ce q k)*gbm P a b y) (by simp only [TT,SS,ov,KK,pvk,← div_div]; /-> ⊢ 4 * al p * al q * Real.exp (-(al p * al q / (al p + al q)) * bd p q) * ((1 / 2 / (al p + al q) + (PP p q ↑k - ce p ↑k) * (PP p q ↑k - ce q ↑k)) * √(Real.pi / (al p + al q)) ^ 3) = √(Real.pi / (al p + al q)) ^ 3 * Real.exp (-(al p * al q / (al p + al q)) * bd p q) * (2 * al p * al q / (al p + al q) + 4 * al p * al q * (PP p q ↑k - ce p ↑k) * (PP p q ↑k - ce q ↑k)) -/ ring)
lemma orth (N : ∀ i<22, 0<NN i) : Orth (lc gb) := by
  intro a b h
  --> a b : Fin 44;  h : ↑a < 22 ↔ ↑b < 22  ⊢ HI (fun y => lc gb a y * lc gb b y) (if a = b then 1 else 0)
  refine ((matS P).o a b).cg (fun _ => one_mul _) ?_
  --> ⊢ Bf SS (CN (↑a % 22)) (CN (↑b % 22)) = if a = b then 1 else 0
  have e (i j) : Bf SS (CN i) (CN j)=Bf SS (CC i) (CC j)/(√(NN i)*√(NN j)) := by
    simp only [Bf,CN,sum_div]; /-> ⊢ ∑ p ∈ range nb, ∑ q ∈ range nb, CC i p / √(NN i) * (CC j q / √(NN j)) * SS p q = ∑ x ∈ range nb, ∑ i_1 ∈ range nb, CC i x * CC j i_1 * SS x i_1 / (√(NN i) * √(NN j)) -/ exact sum_congr rfl fun _ _ => sum_congr rfl fun _ _ => by ring
  rw [e]; split_ifs with n
  --> n : a = b  ⊢ Bf SS (CC (↑a % 22)) (CC (↑b % 22)) / (√(NN (↑a % 22)) * √(NN (↑b % 22))) = 1
  · have := N (b.val%22) (by omega)
    --> this : 0 < NN (↑b % 22)
    rw [n,Real.mul_self_sqrt this.le]; /-> ⊢ Bf SS (CC (↑b % 22)) (CC (↑b % 22)) / NN (↑b % 22) = 1 -/ exact div_self this.ne'
  --> n : ¬a = b  ⊢ Bf SS (CC (↑a % 22)) (CC (↑b % 22)) / (√(NN (↑a % 22)) * √(NN (↑b % 22))) = 0
  rcases (by omega : a.val%22<b.val%22 ∨ b.val%22<a.val%22) with l|l
  --> l : ↑a % 22 < ↑b % 22
  · rw [Bs,gram N _ (by omega) _ l,zero_div]
  --> l : ↑b % 22 < ↑a % 22
  · rw [gram N _ (by omega) _ l,zero_div]
lemma eri (o : Orth (lc gb)) {k} (h : 0<ga 2 k) : HI (fun x : Cf => ∑ i, ∑ j ∈ Iio i, gg (ga 2 k) (x j) (x i)*Sl (lc gb) x^2) (NH/2*(E2 k/nk 2 k)) := by
  let f := fun (z : Space) (x : Cf) => ∑ i, ∑ j ∈ Iio i, gg (2*ga 2 k) z (x i)*gg (2*ga 2 k) z (x j)*Sl (lc gb) x^2
  have A (z) : HI (f z) _ := two' o (matG P (mul_pos two_pos h) z)
  --> A : ∀ (z : Space), HI (f z) (NH / 2 * ∑ p ∈ range nb, ∑ q ∈ range nb, ∑ s ∈ range nb, ∑ t ∈ range nb, (4 * DD p q * DD s t - 2 * DD p t * DD q s) * (KK p q * ov (al p + al q) (2 * ga 2 k) (‖pv p q - z‖ ^ 2) * (KK s t * ov (al s + al t) (2 * ga 2 k) (‖pv s t - z‖ ^ 2))))
  have bp {p q} (a : p ∈ range nb) (b : q ∈ range nb) : 0<be k p q := by have := P p a; have := P q b; unfold be; /-> this✝ : 0 < al p;  this : 0 < al q  ⊢ 0 < (al p + al q) * (2 * ga 2 k) / (al p + al q + 2 * ga 2 k) -/ positivity
  have e (p q z) : KK p q*ov (al p+al q) (2*ga 2 k) (‖pv p q-z‖^2)=am k p q*gg (be k p q) (pv p q) z := by rw [gsym]; /-> ⊢ KK p q * ov (al p + al q) (2 * ga 2 k) (‖pv p q - z‖ ^ 2) = am k p q * gg (be k p q) z (pv p q) -/ exact (mul_assoc _ _ _).symm
  have B : HI (fun z => ∫ x, f z x) (NH/2*E2 k) := by
    simp only [fun z => (A z).2,e,← e2e]
    --> ⊢ HI (fun z => NH / 2 * ∑ x ∈ range nb, ∑ x_1 ∈ range nb, ∑ x_2 ∈ range nb, ∑ x_3 ∈ range nb, (4 * DD x x_1 * DD x_2 x_3 - 2 * DD x x_3 * DD x_1 x_2) * (am k x x_1 * gg (be k x x_1) (pv x x_1) z * (am k x_2 x_3 * gg (be k x_2 x_3) (pv x_2 x_3) z))) (NH / 2 * ∑ p ∈ range nb, ∑ q ∈ range nb, ∑ s ∈ range nb, ∑ t ∈ range nb, (4 * DD p q * DD s t - 2 * DD p t * DD q s) * ER k p q s t)
    refine HI.mul (HI.sum _ fun p a => HI.sum _ fun q b => HI.sum _ fun s c => HI.sum _ fun t d => HI.mul ?_ _) _
    --> p : ℕ;  a : p ∈ range nb;  q : ℕ;  b : q ∈ range nb;  s : ℕ;  c : s ∈ range nb;  t : ℕ
    --> d : t ∈ range nb
    --> ⊢ HI (fun z => am k p q * gg (be k p q) (pv p q) z * (am k s t * gg (be k s t) (pv s t) z)) (ER k p q s t)
    exact ((gov (bp a b) (bp c d) (pv p q) (pv s t)).mul (am k p q*am k s t)).cg (fun _ => by ring) (by simp only [ER,nsq,sum_range,PiLp.sub_apply,pvk])
  have n (z x) : ‖f z x‖=f z x := Real.norm_of_nonneg (sum_nonneg fun _ _ => sum_nonneg fun _ _ => by unfold gg; /-> z : Space;  x : Cf;  x✝³ : Fin 44;  x✝² : x✝³ ∈ univ;  x✝¹ : Fin 44;  x✝ : x✝¹ ∈ Iio x✝³  ⊢ 0 ≤ Real.exp (-(2 * ga 2 k) * ‖x x✝³ - z‖ ^ 2) * Real.exp (-(2 * ga 2 k) * ‖x x✝¹ - z‖ ^ 2) * Sl (lc gb) x ^ 2 -/ positivity)
  have c : Continuous (Sl (lc gb)) := by unfold Sl lc gb gg; /-> ⊢ Continuous fun x => ∑ σ ∈ HH, sg σ * ∏ k, ∑ p ∈ range nb, CN (↑(σ k) % 22) p * Real.exp (-al p * ‖x k - cv p‖ ^ 2) -/ fun_prop
  have I : Integrable (Function.uncurry f) (volume.prod volume) := by
    refine (integrable_prod_iff (Continuous.aestronglyMeasurable ?_)).2 ⟨.of_forall fun z => (A z).1,?_⟩
    --> ⊢ Continuous (Function.uncurry f)
    · simp only [Function.uncurry_def,f,gg]; /-> ⊢ Continuous fun p => ∑ i, ∑ j < i, Real.exp (-(2 * ga 2 k) * ‖p.2 i - p.1‖ ^ 2) * Real.exp (-(2 * ga 2 k) * ‖p.2 j - p.1‖ ^ 2) * Sl (lc gb) p.2 ^ 2 -/ fun_prop
    --> ⊢ Integrable (fun x => ∫ (y : Cf), ‖Function.uncurry f (x, y)‖) volume
    · simpa only [Function.uncurry,n] using B.1
  have C : HI (fun x => ∫ z, f z x) (NH/2*E2 k) := ⟨I.integral_prod_right,(integral_integral_swap I).symm.trans B.2⟩
  refine (C.mul (nk 2 k)⁻¹).cg (fun x => ?_) (by ring)
  --> x : Cf
  --> ⊢ (nk 2 k)⁻¹ * ∫ (z : Space), f z x = ∑ i, ∑ j < i, gg (ga 2 k) (x j) (x i) * Sl (lc gb) x ^ 2
  rw [inv_mul_eq_iff_eq_mul₀ (show nk 2 k≠0 from (ovp h).ne')]
  --> ⊢ ∫ (z : Space), f z x = nk 2 k * ∑ i, ∑ j < i, gg (ga 2 k) (x j) (x i) * Sl (lc gb) x ^ 2
  simp only [mul_sum,f]
  --> ⊢ ∫ (z : Space), ∑ i, ∑ j < i, gg (2 * ga 2 k) z (x i) * gg (2 * ga 2 k) z (x j) * Sl (lc gb) x ^ 2 = ∑ x_1, ∑ i < x_1, nk 2 k * (gg (ga 2 k) (x i) (x x_1) * Sl (lc gb) x ^ 2)
  refine (HI.sum _ fun i _ => HI.sum _ fun j _ => ?_).2
  --> i : Fin 44;  x✝¹ : i ∈ univ;  j : Fin 44;  x✝ : j ∈ Iio i
  --> ⊢ HI (fun z => …) (nk 2 k * (gg (ga 2 k) (x j) (x i) * Sl (lc gb) x ^ 2))
  exact ((gker h (x i) (x j)).mul (Sl (lc gb) x^2)).cg (fun z => by simp only [gsym _ z]; ring) (by unfold nk; /-> ⊢ Sl (lc gb) x ^ 2 * (ov (2 * ga 2 k) (2 * ga 2 k) 0 * gg (ga 2 k) (x j) (x i)) = ov (2 * ga 2 k) (2 * ga 2 k) 0 * … -/ ring)
lemma upper (F : Facts) (N : ∀ i<22, 0<NN i) {U} (u : upp<U) : ∃ φ, Sy.IsState φ ∧ Sy.energy φ<U := by
  have o := orth P N
  --> o : Orth (lc gb)
  have s : ContDiff ℝ (⊤:ℕ∞) (Sl (lc gb)) := by
    unfold Sl lc gb gg
    --> ⊢ ContDiff ℝ ↑⊤ fun x => ∑ σ ∈ HH, sg σ * ∏ k, ∑ p ∈ range nb, CN (↑(σ k) % 22) p * Real.exp (-al p * ‖x k - cv p‖ ^ 2)
    exact ContDiff.sum fun σ _ => contDiff_const.mul (contDiff_prod fun k _ => ContDiff.sum fun p _ => contDiff_const.mul (contDiff_const.mul (ContDiff.norm_sq ℝ (by fun_prop))).exp)
  have n : HI (fun x => Sl (lc gb) x^2) NH := (one o 0 (matS P).o).cg (fun x => by rw [slm,one_mul]) (by
    --> ⊢ ∑ σ ∈ HH, Bf SS (CN (↑(σ 0) % 22)) (CN (↑(σ 0) % 22)) = NH
    have e (a : Fin 44) : Bf SS (CN (a.val%22)) (CN (a.val%22))=1 := by rw [← ((matS P).o a a).2]; /-> ⊢ ∫ (x : Space), (fun y => 1 * (lc gb a y * lc gb a y)) x = 1 -/ simpa using (o a a Iff.rfl).2
    simp only [e,sum_const,nsmul_eq_mul,mul_one,NH])
  have d (i k x) : Dv (Sl (lc gb)) i k x=Sm (lc gb) (lc (db k)) i x := sld s i k (fun a y => by
    --> i : Fin 44;  k : Fin 3;  x : Cf;  a : Fin 44;  y : Space
    --> ⊢ HasDerivAt (fun t => lc gb a (y + t • ek k)) (lc (db k) a y) 0
    simp only [lc,db,gb,← cvk]
    --> ⊢ HasDerivAt (fun t => ∑ p ∈ range nb, CN (↑a % 22) p * gg (al p) (cv p) (y + t • ek k)) (∑ x ∈ range nb, CN (↑a % 22) x * (-2 * al x * (y.ofLp k - (cv x).ofLp k) * gg (al x) (cv x) y)) 0
    exact HasDerivAt.fun_sum fun p _ => (gd _ _ y k).const_mul _) x
  have T : HI (fun x => ∑ i, Ki (Sl (lc gb)) i x) (NH*∑ k ∈ range 3, E0 k) := (HI.sum univ fun k _ => one' o (matT P k)).cg (fun x => by rw [sum_comm]; simp only [Ki,d,one_mul]) (by rw [← mul_sum,sum_range E0]; /-> ⊢ NH * ∑ i, 2 * ∑ p ∈ range nb, ∑ q ∈ range nb, DD p q * TT p q ↑i = NH * ∑ i, E0 ↑i -/ rfl)
  have V1 : HI (fun x : Cf => (∑ i, ∑ A ∈ range 13, ZZ A*Gs 1 ‖x i-nu A‖)*Sl (lc gb) x^2) (NH*∑ A ∈ range 13, ∑ k ∈ range (gn 1), ZZ A*gc 1 k*E1 A k) := by
    refine (HI.sum (range 13) fun A _ => HI.sum _ fun k m => (one' o (matG P (F.1 1 (by simp) k (mem_range.1 m)).1 (nu A))).mul (ZZ A*gc 1 k)).cg (fun x => ?_) ?_
    --> x : Cf
    --> ⊢ ∑ i ∈ range 13, ∑ i_1 ∈ range (gn 1), ZZ i * gc 1 i_1 * ∑ i_2, gg (ga 1 i_1) (nu i) (x i_2) * Sm (lc gb) (lc gb) i_2 x ^ 2 = …
    · simp only [slm,Gs,gg,mul_sum,sum_mul,mul_assoc,sum_comm (s:=(univ : Finset (Fin 44)))]
    --> ⊢ ∑ i ∈ range 13, ∑ i_1 ∈ range (gn 1), ZZ i * gc 1 i_1 * (NH * (2 * ∑ p ∈ range nb, ∑ q ∈ range nb, DD p q * (KK p q * ov (al p + al q) (ga 1 i_1) (‖pv p q - nu i‖ ^ 2)))) = NH * …
    · rw [mul_sum]; refine sum_congr rfl fun A _ => ?_
      --> A : ℕ;  x✝ : A ∈ range 13
      --> ⊢ ∑ i ∈ range (gn 1), ZZ A * gc 1 i * (NH * (2 * ∑ p ∈ range nb, ∑ q ∈ range nb, DD p q * (KK p q * ov (al p + al q) (ga 1 i) (‖pv p q - nu A‖ ^ 2)))) = NH * …
      rw [mul_sum]; refine sum_congr rfl fun k _ => ?_
      --> k : ℕ;  x✝ : k ∈ range (gn 1)
      --> ⊢ ZZ A * gc 1 k * (NH * (2 * ∑ p ∈ range nb, ∑ q ∈ range nb, DD p q * (KK p q * ov (al p + al q) (ga 1 k) (‖pv p q - nu A‖ ^ 2)))) = NH * (ZZ A * gc 1 k * E1 A k)
      rw [mul_left_comm]; simp only [nsq,PiLp.sub_apply,pvk,Fin.sum_univ_three]; /-> ⊢ NH * (ZZ A * gc 1 k * (2 * ∑ x ∈ range nb, ∑ x_1 ∈ range nb, DD x x_1 * (KK x x_1 * ov (al x + al x_1) (ga 1 k) ((PP x x_1 ↑0 - (nu A).ofLp 0) ^ 2 + (PP x x_1 ↑1 - (nu A).ofLp 1) ^ 2 + (PP x x_1 ↑2 - (nu A).ofLp 2) ^ 2)))) = NH * (ZZ A * gc 1 k * E1 A k) -/ rfl
  have V2 : HI (fun x : Cf => (∑ i, ∑ j ∈ Iio i, Gs 2 ‖x i-x j‖)*Sl (lc gb) x^2) (NH/2*∑ k ∈ range (gn 2), gc 2 k*(E2 k/nk 2 k)) := by
    refine (HI.sum _ fun k m => (eri P o (F.1 2 (by simp) k (mem_range.1 m)).1).mul (gc 2 k)).cg (fun x => ?_) ?_
    --> x : Cf
    --> ⊢ ∑ i ∈ range (gn 2), gc 2 i * ∑ i_1, ∑ j < i_1, gg (ga 2 i) (x j) (x i_1) * Sl (lc gb) x ^ 2 = …
    · simp only [Gs,gg,mul_sum,sum_mul,mul_assoc,sum_comm (s:=range (gn 2))]
    --> ⊢ ∑ i ∈ range (gn 2), gc 2 i * (NH / 2 * (E2 i / nk 2 i)) = NH / 2 * …
    · rw [mul_sum]; /-> ⊢ … = ∑ i ∈ range (gn 2), NH / 2 * (gc 2 i * (E2 i / nk 2 i)) -/ exact sum_congr rfl fun _ _ => mul_left_comm ..
  have V := (((n.mul (rep+0.2904)).add V2).sub V1).cg (g:=fun x => Vs x*Sl (lc gb) x^2) (fun x => by unfold Vs; ring) rfl
  --> V : HI (fun x => Vs x * Sl (lc gb) x ^ 2) ((rep + 0.2904) * NH + NH / 2 * ∑ k ∈ range (gn 2), gc 2 k * (E2 k / nk 2 k) - NH * ∑ A ∈ range 13, ∑ k ∈ range (gn 1), ZZ A * gc 1 k * E1 A k)
  exact cutoff F s (pauli _) n NHp (fun i k => by simpa only [d,one_mul] using (one o i (matT P k).o).1) V.1 (((T.mul 0.5022).add V).cg (fun _ => rfl) (by unfold upp; ring)) u
end
lemma final (F : Facts) {L U} (l : L ≤ low) (u : upp<U) : Claim L ∧ ¬Claim U := by
  obtain ⟨P,N⟩ := F.2.2.2.2.2.2.2.2.2.2.1
  --> P : ∀ p < nb, 0 < al p;  N : ∀ i < 22, 0 < NN i
  obtain ⟨φ,s,e⟩ := upper (fun p m => P p (mem_range.1 m)) F N u
  --> φ : (Fin 44 → Space) → ℝ;  s : Sy.IsState φ;  e : Sy.energy φ < U
  have b : ∀ y ∈ Sy.energy '' {ψ | Sy.IsState ψ}, L ≤ y := by rintro _ ⟨ψ,h,rfl⟩; /-> ψ : (Fin 44 → Space) → ℝ;  h : ψ ∈ {ψ | Sy.IsState ψ}  ⊢ L ≤ Sy.energy ψ -/ exact l.trans (lower F h)
  have q : quantity=sInf (Sy.energy '' {ψ | Sy.IsState ψ}) := rfl
  simp only [Claim,q,not_le]
  --> ⊢ L ≤ sInf (Sy.energy '' {ψ | Sy.IsState ψ}) ∧ sInf (Sy.energy '' {ψ | Sy.IsState ψ}) < U
  exact ⟨le_csInf ⟨_,φ,s,rfl⟩ b,(csInf_le ⟨L,b⟩ ⟨φ,s,rfl⟩).trans_lt e⟩
end
theorem main : Facts → Claim (-542.4697) ∧ ¬Claim (-216.8108) :=
  fun F => final F F.2.2.2.2.2.2.2.2.2.2.2.1 F.2.2.2.2.2.2.2.2.2.2.2.2.1
```
